# Energy of the molecule C₂H₅NO (SMILES CC=NO): bounds proved in Lean

## Problem

I want rigorous lower and upper bounds on the ground-state energy of the molecule C₂H₅NO (SMILES CC=NO), in hartree. It has 32 electrons, whose total spin is free. The Hamiltonian is the nonrelativistic Coulomb one, with fixed point nuclei, and the energy includes their repulsion. The Lean file below gives their positions in bohr.

## Result

The exact value is between -474.809 and -207.079. The bounds differ by 56% of the size of the lower one.

## The claim in Lean 4

```lean
import Mathlib

open MeasureTheory

abbrev Space := EuclideanSpace ℝ (Fin 3)

/-- `N` quantum particles: their masses, their potential energy, and a condition on their wave function. -/
structure Particles (N : ℕ) where
  mass : Fin N → ℝ
  potential : (Fin N → Space) → ℝ
  Allowed : ((Fin N → Space) → ℝ) → Prop

def Particles.IsState {N : ℕ} (S : Particles N) (ψ : (Fin N → Space) → ℝ) : Prop :=
  ContDiff ℝ (⊤ : ℕ∞) ψ ∧ HasCompactSupport ψ ∧ S.Allowed ψ ∧ ∫ x, ψ x ^ 2 = 1

noncomputable def kinetic {N : ℕ} (mass : Fin N → ℝ) (ψ : (Fin N → Space) → ℝ)
    (x : Fin N → Space) : ℝ :=
  ∑ i, ∑ k, fderiv ℝ ψ x (Pi.single i (EuclideanSpace.single k 1)) ^ 2 / (2 * mass i)

noncomputable def Particles.energy {N : ℕ} (S : Particles N) (ψ : (Fin N → Space) → ℝ) : ℝ :=
  ∫ x, (kinetic S.mass ψ x + S.potential x * ψ x ^ 2)

noncomputable def Particles.groundEnergy {N : ℕ} (S : Particles N) : ℝ :=
  sInf (S.energy '' {ψ | S.IsState ψ})

/-- The Pauli principle for electrons, of which the first `up` have spin up and the rest spin down. -/
def Pauli {N : ℕ} (up : ℕ) (ψ : (Fin N → Space) → ℝ) : Prop :=
  ∀ i j : Fin N, i ≠ j → (i.val < up ↔ j.val < up) → ∀ x, ψ (x ∘ Equiv.swap i j) = -ψ x

/-- The Coulomb energy of electrons at `x`, among nuclei given as (charge, position). -/
noncomputable def coulomb {N : ℕ} (nuclei : List (ℝ × Space)) (x : Fin N → Space) : ℝ :=
  ∑ i, ((∑ j ∈ Finset.Iio i, 1 / ‖x i - x j‖) - (nuclei.map fun n => n.1 / ‖x i - n.2‖).sum)

/-- The Coulomb repulsion of the nuclei, with each pair counted once. -/
noncomputable def nuclearRepulsion : List (ℝ × Space) → ℝ
  | [] => 0
  | n :: rest => (rest.map fun m => n.1 * m.1 / ‖n.2 - m.2‖).sum + nuclearRepulsion rest

/-- `N` electrons, `up` of them with spin up, among fixed nuclei. -/
noncomputable def molecule (N up : ℕ) (nuclei : List (ℝ × Space)) : Particles N where
  mass _ := 1
  potential x := coulomb nuclei x + nuclearRepulsion nuclei
  Allowed := Pauli up

/-- The same particles, with a further condition on their wave function. -/
def Particles.restrict {N : ℕ} (S : Particles N) (P : ((Fin N → Space) → ℝ) → Prop) : Particles N :=
  { S with Allowed := fun ψ => S.Allowed ψ ∧ P ψ }

/-- The same particles, with `V` added to their potential energy. -/
def Particles.perturb {N : ℕ} (S : Particles N) (V : (Fin N → Space) → ℝ) : Particles N :=
  { S with potential := fun x => S.potential x + V x }

/-- The energy levels, by the min-max principle. They are counted from 0, with multiplicity. -/
noncomputable def Particles.level {N : ℕ} (S : Particles N) (k : ℕ) : ℝ :=
  sInf {E | ∃ ψ : Fin (k + 1) → (Fin N → Space) → ℝ, ∀ c : Fin (k + 1) → ℝ, ∑ a, c a ^ 2 = 1 →
    S.IsState (∑ a, c a • ψ a) ∧ S.energy (∑ a, c a • ψ a) ≤ E}

noncomputable def mean {N : ℕ} (f ψ : (Fin N → Space) → ℝ) : ℝ :=
  ∫ x, f x * ψ x ^ 2

/-- The value of `A` in the ground state, or its least value if there are several: the lower limit of
`A ψ` as the energy of `ψ` tends to the lowest. -/
noncomputable def Particles.groundValue {N : ℕ} (S : Particles N) (A : ((Fin N → Space) → ℝ) → ℝ) : ℝ :=
  sSup {a | ∃ ε > 0, ∀ ψ, S.IsState ψ → S.energy ψ ≤ S.groundEnergy + ε → a ≤ A ψ}

noncomputable def nuclei : List (ℝ × Space) :=
  [(6, !₂[0, 0.933, 2.778]), (6, !₂[0, -1.264, 1.018]), (7, !₂[0, -1.255, -1.363]),
   (8, !₂[0, 1.102, -2.552]), (1, !₂[0.031, 2.692, 1.719]), (1, !₂[-1.682, 0.872, 3.962]),
   (1, !₂[1.647, 0.838, 4.009]), (1, !₂[0, -3.142, 1.828]), (1, !₂[0.001, 0.693, -4.332])]

noncomputable def quantity : ℝ :=
  (molecule 32 16 nuclei).groundEnergy

def Claim (bound : ℝ) : Prop :=
  bound ≤ quantity
```

## Numerical facts

These assertions were checked in ball arithmetic. The proof assumes them, as the proposition `Facts` about exact real numbers, with their definitions in the namespace `Numerics`. A body of `...` stands for an array in the certificate.

```python
def sw(p:Nat)->Real: ...
def X(p:Nat,k:Nat)->Real: ...
def C0(a:Nat,p:Nat)->Real: ...
def s0()->Real: ...
def cc(a:Nat,k:Nat)->Real: ...
def qq(a:Nat,k:Nat)->Real: ...
def vv(k:Nat)->Real: ...
def bb(k:Nat)->Real: ...
def mm(k:Nat)->Nat: ...
def tt(k:Nat)->Real: ...
def Z(a:Nat)->Real: return 6 if a<2 else 7 if a==2 else 8 if a==3 else 1
def v3(k:Nat,x:Real,y:Real,z:Real)->Real: return x if k==0 else y if k==1 else z
@table(9,3)
def R(a:Nat,k:Nat)->Real: return v3(k,0,0.933,2.778) if a==0 else v3(k,0,-1.264,1.018) if a==1 else v3(k,0,-1.255,-1.363) if a==2 else v3(k,0,1.102,-2.552) if a==3 else v3(k,0.031,2.692,1.719) if a==4 else v3(k,-1.682,0.872,3.962) if a==5 else v3(k,1.647,0.838,4.009) if a==6 else v3(k,0,-3.142,1.828) if a==7 else v3(k,0.001,0.693,-4.332)
def gg(s:Real,d:Real)->Real: return exp(-d/s)/sqrt(pi*s)**3
def KB(s:Real,d:Real)->Real: return 2/sqrt(pi*s)*boys(0,d/s)
def D2(a:Nat,b:Nat)->Real: return sum((R(a,k)-R(b,k))**2 for k in range(3))
@table(9,9)
def DD(a:Nat,b:Nat)->Real: return 0 if a==b else sqrt(D2(a,b))
NR=sum(Z(b)*Z(a)/DD(b,a) for a in range(9) for b in range(a))
@table(91,91)
def SS(p:Nat,q:Nat)->Real: return gg(sw(p)+sw(q),sum((X(p,k)-X(q,k))**2 for k in range(3)))
@table(91,91)
def ww(p:Nat,q:Nat)->Real: return sw(p)*sw(q)/(sw(p)+sw(q))
@table(91,91,3)
def PP(p:Nat,q:Nat,k:Nat)->Real: return (sw(q)*X(p,k)+sw(p)*X(q,k))/(sw(p)+sw(q))
bits=176
@table(17,16,91)
def GS(n:Nat,a:Nat,p:Nat)->Real: return C0(a,p) if n==0 else GS(n-1,a,p) if a<n else GS(n-1,a,p)-sum(GS(n-1,a,u)*GS(n-1,n-1,v)*SS(u,v) for u in range(91) for v in range(91))/sum(GS(n-1,n-1,u)*GS(n-1,n-1,v)*SS(u,v) for u in range(91) for v in range(91))*GS(n-1,n-1,p)
def OV(n:Nat,a:Nat,b:Nat)->Real: return sum(GS(n,a,u)*GS(n,b,v)*SS(u,v) for u in range(91) for v in range(91))
@table(16,91)
def CO(a:Nat,p:Nat)->Real: return GS(16,a,p)/sqrt(OV(16,a,a))
@table(91,91)
def DM(p:Nat,q:Nat)->Real: return sum(CO(a,p)*CO(a,q) for a in range(16))
def TK(p:Nat,q:Nat,k:Nat)->Real: return 4/(sw(p)*sw(q))*SS(p,q)*(ww(p,q)/2+(PP(p,q,k)-X(p,k))*(PP(p,q,k)-X(q,k)))
def VA(p:Nat,q:Nat,a:Nat)->Real: return SS(p,q)*KB(ww(p,q),sum((PP(p,q,k)-R(a,k))**2 for k in range(3)))
def ER(p:Nat,q:Nat,u:Nat,v:Nat)->Real: return SS(p,q)*SS(u,v)*KB(ww(p,q)+ww(u,v),sum((PP(p,q,k)-PP(u,v,k))**2 for k in range(3)))
def EP(p:Nat,u:Nat)->Real: return sum((2*DM(p,q)*DM(u,v)-DM(p,v)*DM(u,q))*ER(p,q,u,v) for q in range(91) for v in range(91))
def yy(k:Nat,r:Real)->Real: return (bb(k)*r)**mm(k)
def pf(a:Nat,r:Real)->Real: return sum(cc(a,k)*exp(-yy(k,r)) for k in range(20))
def UU(a:Nat,r:Real)->Real: return sum(qq(a,k)*KB(s0()+vv(k),r**2) for k in range(6))
def df(a:Nat,l:Real,h:Real)->Real: return sum(cc(a,k)*mm(k)*(yy(k,h)*exp(-yy(k,l))) for k in range(20))
def nu(a:Nat,j:Nat)->Real: return pf(a,tt(j+1))-Z(a)-df(a,tt(j),tt(j+1))/2 if j<8000 else -Z(a)-sum(cc(a,k)*mm(k) for k in range(20))/2
@table(9,8001)
def el(a:Nat,j:Nat)->Real: return (nu(a,j)/tt(j+1) if 0<=nu(a,j) else nu(a,j)/tt(j))+UU(a,tt(j+1)) if j<8000 else min(nu(a,j),0)/tt(j)
def MM(a:Nat,k:Nat,b:Nat)->Real: ...
def lo(a:Nat,k:Nat,b:Nat)->Nat: ...
def hi(a:Nat,k:Nat,b:Nat)->Nat: ...
def mu()->Real: ...
def LB()->Real: ...
SELF=sum(qq(a,k)*qq(b,l)*KB(vv(k)+vv(l),D2(a,b)) for a in range(9) for k in range(6) for b in range(9) for l in range(6))
assert all(0<sw(p) for p in range(91))
assert all(0<OV(a,a,a) and 0<OV(16,a,a) for a in range(16))
assert 0<s0()
assert all(0<vv(k) and 0<=qq(a,k) for a in range(9) for k in range(6))
assert all(0<=bb(k) and 0<=cc(a,k) for a in range(9) for k in range(20))
assert tt(0)<=0
assert all(0<=tt(j) and (0<tt(j) or (j<8000 and 0<=nu(a,j))) for a in range(9) for j in range(8001))
assert all(lo(a,k,b)<=hi(a,k,b) and hi(a,k,b)<=8000 and (lo(a,k,b)==k or tt(lo(a,k,b))<=(DD(a,b)-tt(k+1) if k<8000 else 0)) and (hi(a,k,b)==8000 or (k<8000 and tt(k+1)+DD(a,b)<=tt(hi(a,k,b)+1))) and all(MM(a,k,b)<=el(b,lo(a,k,b)+j) for j in range(hi(a,k,b)+1-lo(a,k,b))) for a in range(9) for k in range(8001) for b in range(9))
assert all(mu()<=sum(MM(a,k,b) for b in range(9))-sum(pf(b,tt(lo(a,k,b))) for b in range(9))**2/2 for a in range(9) for k in range(8001))
assert -474.809<=32*mu()-SELF/2-16*KB(s0()+s0(),0)+NR
assert sum(DM(p,q)*TK(p,q,k) for k in range(3) for p in range(91) for q in range(91))-2*sum(Z(a)*sum(DM(p,q)*VA(p,q,a) for p in range(91) for q in range(91)) for a in range(9))+sum(EP(p,p)+2*sum(EP(p,u) for u in range(p)) for p in range(91))+NR<-207.079
```

The certificate's arrays, by value or by size: sw: 91; X: 91 × 3; C0: 16 × 91; s0 = 0.021; cc: 9 × 20; qq: 9 × 6; vv = [0.022000000000000002, 0.036000000000000004, 0.061, 0.111, 0.221, 0.521]; bb: 20; mm = [1, 1, 2, 2, 2, 2, 3, 3, 3, 3, 6, 6, 6, 6, 16, 16, 16, 16, 16, 16]; tt: 8001; MM: 9 × 8001 × 9; lo: 9 × 8001 × 9; hi: 9 × 8001 × 9; mu = -2.3067342030699813; LB = -474.80902885811827.

## Proof

Comments that start with `-->` or `/->` are Lean's own output: what is new in the first goal and its hypotheses before the next tactic, apart from very long entries. In them, … is a subterm that hasn't changed since that goal or hypothesis was last shown.

```lean
noncomputable section
open Real Finset Numerics
section
variable {α ι:Type*} [MeasurableSpace α] {μ:Measure α} {f g:α→ℝ} {a b:ℝ}
def HI (f:α→ℝ) (a:ℝ) (μ:Measure α:=by volume_tac) := Integrable f μ ∧ ∫ x,f x ∂μ=a
lemma HI.cg (h:HI f a μ) (e:∀x,f x=g x) (k:a=b):HI g b μ := by rwa [←funext e,←k]
lemma HI.add (h:HI f a μ) (k:HI g b μ):HI (fun x=>f x+g x) (a+b) μ := ⟨h.1.add k.1,by rw [integral_add h.1 k.1,h.2,k.2]⟩
lemma HI.sub (h:HI f a μ) (k:HI g b μ):HI (fun x=>f x-g x) (a-b) μ := ⟨h.1.sub k.1,by rw [integral_sub h.1 k.1,h.2,k.2]⟩
lemma HI.mul (h:HI f a μ) (c:ℝ):HI (fun x=>c*f x) (c*a) μ := ⟨h.1.const_mul c,by rw [integral_const_mul,h.2]⟩
lemma HI.sum (s:Finset ι) {f:ι→α→ℝ} {a:ι→ℝ} (h:∀i∈s,HI (f i) (a i) μ):HI (fun x=>∑i∈s,f i x) (∑i∈s,a i) μ := …  -- left out, as it's much like another proof
lemma HI.of (h:∫ x,f x ∂μ=a) (k:0<a):HI f a μ := ⟨.of_integral_ne_zero (h ▸ k.ne'),h⟩
lemma HI.pos (h:HI f a μ) (k:∀x,0≤f x):0≤a := h.2 ▸ integral_nonneg k
lemma HI.pi [Fintype ι] [SigmaFinite μ] {f:ι→α→ℝ} {a:ι→ℝ} (h:∀i,HI (f i) (a i) μ):HI (fun x:ι→α=>∏i,f i (x i)) (∏i,a i) (.pi fun _=>μ) :=
 ⟨.fintype_prod fun i=>(h i).1,by rw [integral_fintype_prod_eq_prod];/-> ⊢ ∏ i, ∫ (x : α), f i x ∂μ = ∏ i, a i -/ exact prod_congr rfl fun i _=>(h i).2⟩
lemma HI.mp [MeasurableSpace ι] {ν:Measure ι} {e:ι≃ᵐα} (h:HI f a μ) (k:MeasurePreserving e ν μ):HI (fun x=>f (e x)) a ν :=
 ⟨k.integrable_comp_of_integrable h.1,(k.integral_comp' f).trans h.2⟩
lemma HI.fub [MeasurableSpace ι] {ν:Measure ι} [SFinite μ] [SFinite ν] {F:α×ι→ℝ} (h:HI f a μ) (m:Measurable F) (p:∀x,0≤F x) (k:∀ᵐ x ∂μ,HI (fun y=>F (x,y)) (f x) ν):HI F a (μ.prod ν) := by
 have i:Integrable F (μ.prod ν):=(integrable_prod_iff m.aestronglyMeasurable).2 ⟨k.mono fun _ h=>h.1,h.1.congr (k.mono fun x h=>by simp only [norm_of_nonneg (p _),h.2])⟩
 exact ⟨i,by rw [integral_prod _ i,←h.2];/-> ⊢ ∫ (x : α), ∫ (y : ι), F (x, y) ∂ν ∂μ = ∫ (x : α), f x ∂μ -/ exact integral_congr_ae (k.mono fun _ h=>h.2)⟩
end
lemma ns (x y:Space):‖x-y‖^2=∑k,(x k-y k)^2 := by simp [EuclideanSpace.norm_sq_eq]
def G (s:ℝ) (A x:Space):=gg s (‖x-A‖^2)
lemma gp {s d:ℝ} (h:0<s):0<gg s d := by unfold gg;/-> ⊢ 0 < rexp (-d / s) / √(π * s) ^ 3 -/ positivity
lemma gn {s d:ℝ}:0≤gg s d := by unfold gg;positivity
def g1 (s a x:ℝ):=exp (-(x-a)^2/s)/√(π*s)
open ProbabilityTheory in
lemma mom1 {s:ℝ} (h:0<s) (p a b:ℝ):HI (g1 s p) 1 ∧ HI (fun x=>g1 s p x*((x-a)*(x-b))) (s/2+(p-a)*(p-b)) := by
 obtain ⟨v,rfl⟩:∃v:NNReal,s=2*v:=⟨⟨s/2,by positivity⟩,by change s=2*(s/2);ring⟩
 --> ⊢ HI (g1 (2 * ↑v) p) 1 ℙ ∧ HI (fun x => g1 (2 * ↑v) p x * ((x - a) * (x - b))) (2 * ↑v / 2 + (p - a) * (p - b)) ℙ
 have n:v≠0:=by rintro rfl;/-> h : 0 < 2 * ↑0  ⊢ False -/ simp at h
 have e (x):g1 (2*v) p x=gaussianPDFReal p v x:=by unfold g1 gaussianPDFReal;rw [show π*(2*v)=2*π*v by ring];/-> ⊢ rexp (-(x - p) ^ 2 / (2 * ↑v)) / √(2 * π * ↑v) = (√(2 * π * ↑v))⁻¹ * rexp (-(x - p) ^ 2 / (2 * ↑v)) -/ ring
 have t {f c} (k:HI f c (gaussianReal p v)):HI (fun x=>g1 (2*v) p x*f x) c:=by
  simp only [e]
  --> ⊢ HI (fun x => gaussianPDFReal p v x * f x) c ℙ
  refine ⟨?_,(integral_gaussianReal_eq_integral_smul n).symm.trans k.2⟩
  --> ⊢ Integrable (fun x => gaussianPDFReal p v x * f x) ℙ
  have:=k.1
  --> this : Integrable f (gaussianReal p v)
  rw [gaussianReal_of_var_ne_zero _ n,integrable_withDensity_iff_integrable_smul' (measurable_gaussianPDF _ _) (by simp [gaussianPDF])] at this
  --> this : Integrable (fun x => (gaussianPDF p v x).toReal • f x) ℙ
  simpa using this
 have m:MemLp (fun x:ℝ=>x) 2 (gaussianReal p v):=memLp_id_gaussianReal 2
 have h0:HI (fun _=>1) 1 (gaussianReal p v):=by simp [HI]
 --> h0 : HI (fun x => 1) 1 (gaussianReal p v)
 have h1:HI (fun x=>x) p (gaussianReal p v):=⟨m.integrable (by simp),by simp⟩
 have h2:HI (fun x=>(x-p)^2) v (gaussianReal p v):=⟨(m.sub (memLp_const p)).integrable_sq,by
  --> ⊢ ∫ (x : ℝ), (fun x => (x - p) ^ 2) x ∂gaussianReal p v = ↑v
  have:=variance_fun_id_gaussianReal (μ:=p) (v:=v)
  --> this : Var[fun x => x; gaussianReal p v] = ↑v
  rw [variance_eq_integral (by fun_prop)] at this;/-> this : ∫ (ω : ℝ), (ω - ∫ (x : ℝ), x ∂gaussianReal p v) ^ 2 ∂gaussianReal p v = ↑v -/ simpa using this⟩
 exact ⟨by simpa using t h0,t (((h2.add (h1.mul (2*p-a-b))).add (h0.mul (a*b-p^2))).cg (fun x=>by ring) (by ring))⟩
lemma pi3 {f:Fin 3→ℝ→ℝ} {a:Fin 3→ℝ} (h:∀i,HI (f i) (a i)):HI (fun x:Space=>∏i,f i (x i)) (∏i,a i) :=
 (HI.pi h).mp (EuclideanSpace.volume_preserving_symm_measurableEquiv_toLp _)
lemma Ge (s A x):G s A x=∏k,g1 s (A k) (x k) := by
 simp only [G,gg,g1,ns,Fin.sum_univ_three,Fin.prod_univ_three,neg_add,add_div,exp_add];ring
lemma G1 {s} (h:0<s) (A):HI (G s A) 1 := (pi3 fun k=>(mom1 h (A k) 0 0).1).cg (fun x=>(Ge ..).symm) (by simp)
lemma G2 {s} (h:0<s) (A:Space) (k a b):HI (fun x=>G s A x*((x k-a)*(x k-b))) (s/2+(A k-a)*(A k-b)) := by
 refine (pi3 (f:=fun i x=>g1 s (A i) x*if i=k then (x-a)*(x-b) else 1) (a:=fun i=>if i=k then s/2+(A i-a)*(A i-b) else 1) fun i=>?_).cg (fun x=>by rw [prod_mul_distrib,Ge];simp) (by simp)
 --> i : Fin 3
 --> ⊢ HI (fun x => g1 s (A.ofLp i) x * if i = k then (x - a) * (x - b) else 1) (if i = k then s / 2 + (A.ofLp i - a) * (A.ofLp i - b) else 1) volume
 have:=mom1 h (A i) a b
 --> this : HI (g1 s (A.ofLp i)) 1 volume ∧ HI (fun x => g1 s (A.ofLp i) x * ((x - a) * (x - b))) (s / 2 + (A.ofLp i - a) * (A.ofLp i - b)) volume
 split_ifs
 --> h✝ : i = k
 --> ⊢ HI (fun x => g1 s (A.ofLp i) x * ((x - a) * (x - b))) (s / 2 + (A.ofLp i - a) * (A.ofLp i - b)) volume
 exacts [this.2,by simpa using this.1]
def ce (s t:ℝ) (A B:Space):Space:=WithLp.toLp 2 fun k=>(t*A k+s*B k)/(s+t)
lemma GG {s t} (h:0<s) (k:0<t) (A B x):G s A x*G t B x=G (s+t) B A*G (s*t/(s+t)) (ce s t A B) x := by
 simp only [G,gg,div_mul_div_comm,←exp_add,←mul_pow]
 --> ⊢ rexp (-‖x - A‖ ^ 2 / s + -‖x - B‖ ^ 2 / t) / (√(π * s) * √(π * t)) ^ 3 = rexp (-‖A - B‖ ^ 2 / (s + t) + -‖x - ce s t A B‖ ^ 2 / (s * t / (s + t))) / (√(π * (s + t)) * √(π * (s * t / (s + t)))) ^ 3
 congr 2
 --> ⊢ -‖x - A‖ ^ 2 / s + -‖x - B‖ ^ 2 / t = -‖A - B‖ ^ 2 / (s + t) + -‖x - ce s t A B‖ ^ 2 / (s * t / (s + t))
 · simp only [ns,ce,Fin.sum_univ_three];field_simp;ring
 --> ⊢ √(π * s) * √(π * t) = √(π * (s + t)) * √(π * (s * t / (s + t)))
 · rw [←sqrt_mul (by positivity),←sqrt_mul (by positivity)];congr 1;/-> ⊢ π * s * (π * t) = π * (s + t) * (π * (s * t / (s + t))) -/ field_simp
lemma Gc {s t} (h:0<s) (k:0<t) (A B):HI (fun x=>G s A x*G t B x) (G (s+t) B A) :=
 ((G1 (by positivity) _).mul _).cg (fun x=>(GG h k A B x).symm) (mul_one _)
abbrev pm:Measure ℝ:=volume.restrict (Set.Ioi 0)
lemma KBe (s d):KB s d=2/√(π*s)*∫t in (0:ℝ)..1,exp (-(d/s)*t^2) := by simp [KB,boys]
lemma KBp {s d} (h:0<s):0<KB s d := by
 rw [KBe];/-> ⊢ 0 < 2 / √(π * s) * ∫ (t : ℝ) in 0..1, rexp (-(d / s) * t ^ 2) -/ exact mul_pos (by positivity) (intervalIntegral.intervalIntegral_pos_of_pos (Continuous.intervalIntegrable (by fun_prop) _ _) (fun _=>exp_pos _) one_pos)
lemma KBm {s d e} (h:d≤e):KB s e≤KB s d := by
 rcases le_total s 0 with hs|hs
 --> hs : s ≤ 0
 · simp [KB,sqrt_eq_zero_of_nonpos (mul_nonpos_of_nonneg_of_nonpos pi_pos.le hs)]
 --> hs : 0 ≤ s
 rw [KBe,KBe];refine mul_le_mul_of_nonneg_left (intervalIntegral.integral_mono zero_le_one (Continuous.intervalIntegrable (by fun_prop) _ _) (Continuous.intervalIntegrable (by fun_prop) _ _) fun t=>?_) (by positivity)
 --> t : ℝ  ⊢ rexp (-(e / s) * t ^ 2) ≤ rexp (-(d / s) * t ^ 2)
 dsimp only;gcongr
lemma KI {s} (h:0<s) (d):HI (fun u=>π*gg (s+u) d) (KB s d) pm := by
 let E (y:ℝ):=∫t in (0:ℝ)..y,exp (-d*t^2)
 have D (y):HasDerivAt E (exp (-d*y^2)) y:=(Continuous.integral_hasStrictDerivAt (f:=fun t=>exp (-d*t^2)) (by fun_prop) 0 y).hasDerivAt
 have a:∀u∈Set.Ici (0:ℝ),HasDerivAt (fun u=> -2/√π*E (√(s+u))⁻¹) (π*gg (s+u) d) u:=by
  intro u (hu:0≤u)
  --> u : ℝ;  hu : 0 ≤ u
  have p:0<s+u:=by positivity
  refine (((D _).comp u ((((hasDerivAt_id' u).const_add s).sqrt p.ne').inv (by positivity))).const_mul (-2/√π)).congr_deriv ?_
  --> ⊢ -2 / √π * (rexp (-d * (fun y => √(s + y))⁻¹ u ^ 2) * (-(1 / (2 * √(s + u))) / √(s + u) ^ 2)) = π * gg (s + u) d
  simp only [gg,Pi.inv_apply,inv_pow,sqrt_mul pi_pos.le,mul_pow,pow_succ _ 2,sq_sqrt p.le,sq_sqrt pi_pos.le]
  --> ⊢ -2 / √π * (rexp (-d * (s + u)⁻¹) * (-(1 / (2 * √(s + u))) / (s + u))) = π * (rexp (-d / (s + u)) / (π * (s + u) * (√π * √(s + u))))
  field_simp
 have l:=((D 0).continuousAt.tendsto.comp (tendsto_inv_atTop_zero.comp (tendsto_sqrt_atTop.comp (Filter.tendsto_atTop_add_const_left _ s Filter.tendsto_id)))).const_mul (-2/√π)
 --> l : Filter.Tendsto (fun x => -2 / √π * (E ∘ (fun r => r⁻¹) ∘ (fun x => √x) ∘ fun x => s + id x) x) Filter.atTop (nhds (-2 / √π * E 0))
 refine .of ?_ (KBp h)
 --> ⊢ ∫ (x : ℝ), π * gg (s + x) d ∂pm = KB s d
 rw [integral_Ioi_of_hasDerivAt_of_nonneg' a (fun _ _=>mul_nonneg pi_pos.le gn) l,KBe]
 --> ⊢ -2 / √π * E 0 - -2 / √π * E (√(s + 0))⁻¹ = 2 / √(π * s) * ∫ (t : ℝ) in 0..1, rexp (-(d / s) * t ^ 2)
 have e (t:ℝ):-(d/s)*t^2= -d*(t/√s)^2:=by rw [div_pow,sq_sqrt h.le];/-> ⊢ -(d / s) * t ^ 2 = -d * (t ^ 2 / s) -/ ring
 simp only [e]
 --> ⊢ -2 / √π * E 0 - -2 / √π * E (√(s + 0))⁻¹ = 2 / √(π * s) * ∫ (t : ℝ) in 0..1, rexp (-d * (t / √s) ^ 2)
 rw [intervalIntegral.integral_comp_div (fun t=>exp (-d*t^2)) (by positivity)]
 --> ⊢ -2 / √π * E 0 - -2 / √π * E (√(s + 0))⁻¹ = 2 / √(π * s) * √s • ∫ (x : ℝ) in 0 / √s..1 / √s, rexp (-d * x ^ 2)
 simp [E,sqrt_mul pi_pos.le];/-> ⊢ -(-2 / √π * ∫ (t : ℝ) in 0..(√s)⁻¹, rexp (-(d * t ^ 2))) = 2 / (√π * √s) * (√s * ∫ (t : ℝ) in 0..(√s)⁻¹, rexp (-(d * t ^ 2))) -/ field_simp
lemma K0 {r:ℝ} (h:0<r):HI (fun u=>π*gg u (r^2)) (1/r) pm := by
 refine .of ?_ (by positivity)
 --> ⊢ ∫ (x : ℝ), π * gg x (r ^ 2) ∂pm = 1 / r
 rw [←integral_comp_rpow_Ioi _ (p:= -2) (by norm_num),setIntegral_congr_fun measurableSet_Ioi (g:=fun t=>2/√π*exp (-r^2*t^2))]
 --> ⊢ ∫ (x : ℝ) in Set.Ioi 0, 2 / √π * rexp (-r ^ 2 * x ^ 2) ∂volume = 1 / r
 · rw [integral_const_mul,integral_gaussian_Ioi,sqrt_div pi_pos.le,sqrt_sq h.le];/-> ⊢ 2 / √π * (√π / r / 2) = 1 / r -/ field_simp
 --> ⊢ Set.EqOn (fun x => (|(-2)| * x ^ (-2 - 1)) • (π * gg (x ^ (-2)) (r ^ 2))) (fun t => 2 / √π * rexp (-r ^ 2 * t ^ 2)) (Set.Ioi 0)
 intro t (k:0<t)
 --> t : ℝ;  k : 0 < t
 --> ⊢ (fun x => (|(-2)| * x ^ (-2 - 1)) • (π * gg (x ^ (-2)) (r ^ 2))) t = (fun t => 2 / √π * rexp (-r ^ 2 * t ^ 2)) t
 norm_num [gg,rpow_neg k.le,sqrt_mul pi_pos.le,sqrt_sq k.le]
 --> ⊢ 2 * (t ^ 3)⁻¹ * (π * (rexp (-(r ^ 2 * t ^ 2)) / (√π * t⁻¹) ^ 3)) = 2 / √π * rexp (-(r ^ 2 * t ^ 2))
 field_simp
 --> ⊢ π = √π ^ 2
 simp [sq_sqrt pi_pos.le]
lemma GK {s t} (h:0<s) (k:0≤ t) (A B) {f:Space→ℝ} (e:∀ᵐ x,HI (fun u=>π*G (t+u) B x) (f x) pm):HI (fun x=>G s A x*f x) (KB (s+t) (‖A-B‖^2)) := by
 have H:=(KI (s:=s+t) (by positivity) (‖A-B‖^2)).fub (ν:=volume) (F:=fun p:ℝ×Space=>G s A p.2*(π*G (t+p.1) B p.2)) (by unfold G gg;fun_prop) (fun _=>mul_nonneg gn (mul_nonneg pi_pos.le gn)) (by
  --> ⊢ ∀ᵐ (x : ℝ) ∂pm, HI (fun y => G s A (x, y).2 * (π * G (t + (x, y).1) B (x, y).2)) (π * gg (s + t + x) (‖A - B‖ ^ 2)) volume
  filter_upwards [ae_restrict_mem measurableSet_Ioi] with u (hu:0<u)
  --> u : ℝ;  hu : 0 < u
  --> ⊢ HI (fun y => G s A y * (π * G (t + u) B y)) (π * gg (s + t + u) (‖A - B‖ ^ 2)) volume
  exact ((Gc h (t:=t+u) (by positivity) A B).mul π).cg (fun _=>by ring) (by rw [G,add_assoc]))
 --> H : HI (fun p => G s A p.2 * (π * G (t + p.1) B p.2)) (KB (s + t) (‖A - B‖ ^ 2)) (pm.prod volume)
 have q:=e.mono fun x h=>(h.mul (G s A x)).2
 --> q : ∀ᵐ (x : Space), ∫ (x_1 : ℝ), (fun x_2 => G s A x * (π * G (t + x_2) B x)) x_1 ∂pm = G s A x * f x
 exact ⟨H.1.integral_prod_right.congr q,(integral_congr_ae q).symm.trans ((integral_prod_symm _ H.1).symm.trans H.2)⟩
lemma GV {s} (h:0<s) (A B):HI (fun x=>G s A x*(1/‖x-B‖)) (KB s (‖A-B‖^2)) := by
 refine (GK h le_rfl A B ?_).cg (fun _=>rfl) (by simp)
 --> ⊢ ∀ᵐ (x : Space), HI (fun u => π * G (0 + u) B x) (1 / ‖x - B‖) pm
 filter_upwards [volume.ae_ne B] with x k
 --> x : Space;  k : x ≠ B
 simpa [G] using K0 (norm_sub_pos_iff.2 k)
lemma GE2 {s t} (h:0<s) (k:0<t) (A B):HI (fun p:Space×Space=>G s A p.1*(G t B p.2*(1/‖p.2-p.1‖))) (KB (s+t) (‖A-B‖^2)) :=
 (GK h k.le A B (ae_of_all _ fun x=>KI k _)).fub (by unfold G gg;fun_prop) (fun _=>by unfold G gg;positivity) (ae_of_all _ fun x=>by rw [norm_sub_rev];/-> ⊢ HI (fun y => G s A (x, y).1 * (G t B (x, y).2 * (1 / ‖(x, y).2 - (x, y).1‖))) (G s A x * KB t (‖B - x‖ ^ 2)) volume -/ exact (GV k B x).mul (G s A x))
lemma KL {s r:ℝ} (h:0<s) (k:0<r):KB s (r^2)≤1/r := by
 rw [←(KI h _).2,←(K0 k).2]
 have:=(measurePreserving_add_left volume s).setIntegral_preimage_emb (measurableEmbedding_addLeft s) (fun u=>π*gg u (r^2)) (Set.Ioi s)
 simp only [Set.preimage_const_add_Ioi,sub_self] at this
 rw [this]
 exact setIntegral_mono_set (K0 k).1 (ae_of_all _ fun _=>mul_nonneg pi_pos.le gn) (Set.Ioi_subset_Ioi h.le).eventuallyLE
lemma PD {ι} [Fintype ι] (c s:ι→ℝ) (A:ι→Space) (h:∀i,0<s i):0≤∑i,∑j,c i*c j*KB (s i+s j) (‖A i-A j‖^2) := …  -- left out, as it's proved elsewhere
abbrev Cf:=Fin 32→Space
abbrev ek (k:Fin 3):Space:=EuclideanSpace.single k 1
def RR (a:ℕ):Space:=WithLp.toLp 2 fun k=>R a k
lemma D2e (a b):D2 a b=‖RR a-RR b‖^2 := by rw [ns,D2,sum_range];/-> ⊢ ∑ i, (R a ↑i - R b ↑i) ^ 2 = ∑ k, ((RR a).ofLp k - (RR b).ofLp k) ^ 2 -/ rfl
lemma DDe (a b):DD a b=‖RR a-RR b‖ := by unfold DD;/-> ⊢ (if a = b then 0 else √(D2 a b)) = ‖RR a - RR b‖ -/ split_ifs <;> simp [*,D2e]
abbrev Mol:=molecule 32 16 nuclei
lemma pot (x:Cf):Mol.potential x=1/2*(∑i,∑j,1/‖x i-x j‖)-(∑a∈range 9,Z a*∑i,1/‖x i-RR a‖)+NR := by
 have e:nuclei=(List.range 9).map fun a=>(Z a,RR a):=by
  simp [nuclei,List.range_succ,Z,RR,funext_iff,Fin.forall_fin_succ,R,v3]
 have n:nuclearRepulsion nuclei=NR:=by
  simp [e,List.range_succ,nuclearRepulsion,NR,sum_range_succ,DDe];ring
 have t (i j):1/‖x i-x j‖=(if j < i then 1/‖x i-x j‖ else 0)+(if i<j then 1/‖x j-x i‖ else 0):=by
  rcases lt_trichotomy i j with h|h|h
  --> h : i < j
  · simp [h,h.not_gt,norm_sub_rev]
  --> h : i = j
  · simp [h]
  --> h : j < i
  · simp [h,h.not_gt]
 simp only [molecule,n,coulomb,sum_sub_distrib]
 --> ⊢ ∑ x_1, ∑ j < x_1, 1 / ‖x x_1 - x j‖ - ∑ x_1, (List.map (fun n => n.1 / ‖x x_1 - n.2‖) nuclei).sum + NR = …
 congr 2
 --> ⊢ ∑ x_1, ∑ j < x_1, 1 / ‖x x_1 - x j‖ = 1 / 2 * ∑ i, ∑ j, 1 / ‖x i - x j‖
 · rw [sum_congr rfl fun i _=>sum_congr (s₁:=univ) rfl fun j _=>t i j]
   --> ⊢ ∑ x_1, ∑ j < x_1, 1 / ‖x x_1 - x j‖ = 1 / 2 * ∑ i, ∑ j, ((if j < i then 1 / ‖x i - x j‖ else 0) + if i < j then 1 / ‖x j - x i‖ else 0)
   simp only [sum_add_distrib]
   --> ⊢ ∑ x_1, ∑ j < x_1, 1 / ‖x x_1 - x j‖ = 1 / 2 * ((∑ x_1, ∑ x_2, if x_2 < x_1 then 1 / ‖x x_1 - x x_2‖ else 0) + ∑ x_1, ∑ x_2, if x_1 < x_2 then 1 / ‖x x_2 - x x_1‖ else 0)
   rw [sum_comm (f:=fun i j=>if i<j then _ else _)]
   --> ⊢ ∑ x_1, ∑ j < x_1, 1 / ‖x x_1 - x j‖ = 1 / 2 * (… + ∑ y, ∑ x_1, if x_1 < y then 1 / ‖x y - x x_1‖ else 0)
   simp only [←sum_filter,filter_gt_eq_Iio];/-> ⊢ ∑ x_1, ∑ j < x_1, 1 / ‖x x_1 - x j‖ = 1 / 2 * (∑ x_1, ∑ j < x_1, 1 / ‖x x_1 - x j‖ + ∑ x_1, ∑ j < x_1, 1 / ‖x x_1 - x j‖) -/ ring
 --> ⊢ ∑ x_1, (List.map (fun n => n.1 / ‖x x_1 - n.2‖) nuclei).sum = ∑ a ∈ range 9, Z a * ∑ i, 1 / ‖x i - RR a‖
 · simp only [mul_sum,mul_one_div];rw [sum_comm,e];/-> ⊢ ∑ x_1, (List.map (fun n => n.1 / ‖x x_1 - n.2‖) (List.map (fun a => (Z a, RR a)) (List.range 9))).sum = ∑ y, ∑ x_1 ∈ range 9, Z x_1 / ‖x y - RR x_1‖ -/ rfl
lemma kin (f:Cf→ℝ) (x):kinetic Mol.mass f x=1/2*∑k,∑i,fderiv ℝ f x (Pi.single i (ek k))^2 := by
 rw [sum_comm];simp only [kinetic,molecule,mul_sum];congr! 2;/-> x✝¹ : Fin 32;  a✝¹ : x✝¹ ∈ univ;  x✝ : Fin 3;  a✝ : x✝ ∈ univ  ⊢ (fderiv ℝ f x) (Pi.single x✝¹ (EuclideanSpace.single x✝ 1)) ^ 2 / (2 * 1) = 1 / 2 * (fderiv ℝ f x) (Pi.single x✝¹ (ek x✝)) ^ 2 -/ ring
lemma one {f:Fin 32→Space→ℝ} {a:Fin 32→ℝ} (h:∀k,HI (f k) (a k)) (i) {g:Space→ℝ} {b} (H:HI g b):HI (fun x:Cf=>g (x i)*∏k∈univ.erase i,f k (x k)) (b*∏k∈univ.erase i,a k) := …  -- left out, as it's much like another proof
lemma two {f:Fin 32→Space→ℝ} {a:Fin 32→ℝ} (h:∀k,HI (f k) (a k)) {i j} (n:j≠i) {g:Space×Space→ℝ} {b} (H:HI g b):HI (fun x:Cf=>g (x i,x j)*∏k,if k=i∨k=j then 1 else f k (x k)) (b*∏k,if k=i∨k=j then 1 else a k) := by
 obtain ⟨j,rfl⟩:=Fin.exists_succAbove_eq n
 --> j : Fin 31;  n : i.succAbove j ≠ i
 --> ⊢ HI (fun x => g (x i, x (i.succAbove j)) * ∏ k, if k = i ∨ k = i.succAbove j then 1 else f k (x k)) (b * ∏ k, if k = i ∨ k = i.succAbove j then 1 else a k) volume
 have p:=HI.pi fun k=>h (i.succAbove (j.succAbove k))
 --> p : HI (fun x => ∏ i_1, f (i.succAbove (j.succAbove i_1)) (x i_1)) (∏ i_1, a (i.succAbove (j.succAbove i_1))) (Measure.pi fun x => volume)
 have q:HI _ _ _:=⟨H.1.mul_prod p.1,(integral_prod_mul g (fun x:Fin 30→Space=>∏k,f (i.succAbove (j.succAbove k)) (x k))).trans (congrArg₂ _ H.2 p.2)⟩
 --> q : HI (fun z => g z.1 * ∏ i_1, f (i.succAbove (j.succAbove i_1)) (z.2 i_1)) (b * ∏ i_1, a (i.succAbove (j.succAbove i_1))) (volume.prod (Measure.pi fun x => volume))
 have r:=((q.mp (measurePreserving_prodAssoc volume volume _).symm).mp (e:=(MeasurableEquiv.refl Space).prodCongr (.piFinSuccAbove (fun _=>Space) j)) ((MeasurePreserving.id volume).prod (volume_preserving_piFinSuccAbove (fun _=>Space) j))).mp (volume_preserving_piFinSuccAbove (fun _=>Space) i)
 have e (c:Fin 32→ℝ):(∏k,if k=i∨k=i.succAbove j then 1 else c k)=∏k,c (i.succAbove (j.succAbove k)):=by
  rw [Fin.prod_univ_succAbove _ i,Fin.prod_univ_succAbove _ j];/-> ⊢ (if i = i ∨ i = i.succAbove j then 1 else c i) * ((if i.succAbove j = i ∨ i.succAbove j = i.succAbove j then 1 else c (i.succAbove j)) * ∏ i_1, if i.succAbove (j.succAbove i_1) = i ∨ i.succAbove (j.succAbove i_1) = i.succAbove j then 1 else c (i.succAbove (j.succAbove i_1))) = … -/ simp
 simp only [e];/-> ⊢ HI (fun x => g (x i, x (i.succAbove j)) * ∏ k, f (i.succAbove (j.succAbove k)) (x (i.succAbove (j.succAbove k)))) (b * ∏ k, a (i.succAbove (j.succAbove k))) volume -/ exact r
lemma loc {w g f:Cf→ℝ} (h:Integrable fun x=>w x*g x) (c:Continuous g) (p:∀x,0<g x) (d:Continuous f) (s:HasCompactSupport f):Integrable fun x=>w x*f x := by
 have k:=d.mul (c.inv₀ fun x=>(p x).ne')
 --> k : Continuous (f * g⁻¹)
 obtain ⟨C,b⟩:=k.bounded_above_of_compact_support s.mul_right
 --> C : ℝ;  b : ∀ (x : Cf), ‖(f * g⁻¹) x‖ ≤ C
 refine (h.mul_bdd k.aestronglyMeasurable (ae_of_all _ b)).congr (ae_of_all _ fun x=>?_)
 --> x : Cf  ⊢ (fun x => w x * g x * (f * g⁻¹) x) x = (fun x => w x * f x) x
 have:=p x;dsimp;/-> this : 0 < g x  ⊢ w x * g x * (f x * (g x)⁻¹) = w x * f x -/ field_simp
@[fun_prop] lemma Gs (s A):ContDiff ℝ (⊤:ℕ∞) (G s A) := by unfold G gg;simp only [ns];fun_prop
@[fun_prop] lemma Gco (s A):Continuous (G s A) := (Gs s A).continuous
lemma potI {f:Cf→ℝ} (d:Continuous f) (s:HasCompactSupport f):Integrable fun x=>Mol.potential x*f x := by
 simp only [pot,add_mul,sub_mul,mul_assoc,sum_mul]
 --> ⊢ Integrable (fun x => 1 / 2 * ∑ x_1, ∑ i, 1 / ‖x x_1 - x i‖ * f x - ∑ x_1 ∈ range 9, Z x_1 * ∑ i, 1 / ‖x i - RR x_1‖ * f x + NR * f x) volume
 refine (((integrable_finset_sum _ fun i _=>integrable_finset_sum _ fun j _=>?_).const_mul _).sub (integrable_finset_sum _ fun a _=>(integrable_finset_sum _ fun i _=>?_).const_mul _)).add ((d.integrable_of_hasCompactSupport s).const_mul _)
 --> i : Fin 32;  x✝¹ : i ∈ univ;  j : Fin 32;  x✝ : j ∈ univ
 --> ⊢ Integrable (fun a => 1 / ‖a i - a j‖ * f a) volume
 · by_cases n:i=j
   --> n : i = j
   · simp [n]
   --> n : ¬i = j
   refine loc (g:=fun x=>G 1 0 (x j)*G 1 0 (x i)*∏k,if k=j∨k=i then 1 else G 1 0 (x k)) ((two (fun _=>G1 one_pos 0) n (GE2 one_pos one_pos 0 0)).cg (fun x=>by ring) rfl).1 (.mul (by fun_prop) (continuous_finset_prod _ fun k _=>by split_ifs <;> fun_prop)) (fun x=>by unfold G gg;positivity) d s
 --> a : ℕ;  x✝¹ : a ∈ range 9;  i : Fin 32;  x✝ : i ∈ univ
 --> ⊢ Integrable (fun a_1 => 1 / ‖a_1 i - RR a‖ * f a_1) volume
 · exact loc (g:=fun x=>G 1 0 (x i)*∏k∈univ.erase i,G 1 0 (x k)) ((one (fun _=>G1 one_pos 0) i (GV one_pos 0 (RR a))).cg (fun x=>by ring) rfl).1 (by fun_prop) (fun x=>by unfold G gg;positivity) d s
lemma line {E} [NormedAddCommGroup E] [NormedSpace ℝ E] {f:E→ℝ} (h:ContDiff ℝ (⊤:ℕ∞) f) (x v):HasDerivAt (fun t:ℝ=>f (x+t•v)) (fderiv ℝ f x v) 0 := (h.differentiable (by simp) x).hasFDerivAt.hasLineDerivAt v
lemma nsd (x A:Space) (k):HasDerivAt (fun t:ℝ=>‖x+t•ek k-A‖^2) (2*(x k-A k)) 0 := by
 refine ((((hasDerivAt_id' (0:ℝ)).smul_const (ek k)).const_add x).sub_const A).norm_sq.congr_deriv ?_
 simp [EuclideanSpace.inner_single_right]
lemma csq {f:Cf→ℝ} (h:HasCompactSupport f):HasCompactSupport fun x=>f x^2 := h.comp_left (g:=fun x:ℝ=>x^2) (by simp)
open Filter Topology in
lemma cutoff {f:Cf→ℝ} (P:Pauli 16 f) (c:ContDiff ℝ (⊤:ℕ∞) f) {n v U:ℝ} {T:Fin 3→Fin 32→ℝ} (N:HI (fun x=>f x^2) n) (p:0<n) (V:HI (fun x=>Mol.potential x*f x^2) v) (K:∀k i,HI (fun x=>fderiv ℝ f x (Pi.single i (ek k))^2) (T k i)) (u:(1/2*(∑k,∑i,T k i)+v)/n<U):∃g,Mol.IsState g∧Mol.energy g<U := by
 obtain ⟨b,bs,bc,b0,sy,b1⟩:∃b:Cf→ℝ,ContDiff ℝ (⊤:ℕ∞) b∧HasCompactSupport b∧b 0=1∧(∀(x:Cf) (s:Equiv.Perm (Fin 32)),b (x∘s)=b x)∧∀x,b x^2≤1:=by
  let b:ContDiffBump (0:Space):=⟨1,2,one_pos,one_lt_two⟩
  have z:b 0=1:=b.one_of_mem_closedBall (by simp [b])
  refine ⟨fun x=>∏i,b (x i),contDiff_prod fun i _=>b.contDiff.comp (by fun_prop),.intro (isCompact_univ_pi fun _=>b.hasCompactSupport) fun x h=>?_,by simp [z],fun x s=>Equiv.prod_comp s (fun i=>b (x i)),fun x=>pow_le_one₀ (prod_nonneg fun _ _=>b.nonneg) (prod_le_one (fun _ _=>b.nonneg) fun _ _=>b.le_one)⟩
  --> x : Cf;  h : x ∉ Set.univ.pi fun x => tsupport ↑b  ⊢ ∏ i, ↑b (x i) = 0
  obtain ⟨i,h⟩:=not_forall.1 (mt Set.mem_univ_pi.2 h)
  --> i : Fin 32;  h : x i ∉ tsupport ↑b
  exact prod_eq_zero (mem_univ i) (image_eq_zero_of_notMem_tsupport h)
 have:=bs.continuous;have:=c.continuous
 --> this✝ : Continuous b;  this : Continuous f
 have bd:=bs.continuous_fderiv (by simp);have:=c.continuous_fderiv (by simp)
 --> bd : Continuous (fderiv ℝ b);  this : Continuous (fderiv ℝ f)
 let L:=𝓝[>] (0:ℝ)
 have ev:∀ᶠ t in L,t∈Set.Ioo 0 1:=Ioo_mem_nhdsGT one_pos
 have dc (F:ℝ→Cf→ℝ) (B:Cf→ℝ) (i:Integrable B) (m:∀t,AEStronglyMeasurable (F t)) (c:∀x,Continuous (F · x)) (h:∀t∈Set.Ioo 0 1,∀x,‖F t x‖≤B x):(∀t∈Set.Ioo 0 1,Integrable (F t))∧Tendsto (fun t=>∫x,F t x) L (𝓝 (∫x,F 0 x)):=
  ⟨fun t k=>i.mono' (m t) (ae_of_all _ (h t k)),tendsto_integral_filter_of_dominated_convergence B (.of_forall m) (ev.mono fun t k=>ae_of_all _ (h t k)) i (ae_of_all _ fun x=>(c x).continuousWithinAt)⟩
 have w {g:Cf→ℝ} (i:Integrable g):=dc (fun t x=>b (t•x)^2*g x) _ i.norm (fun t=>(Continuous.aestronglyMeasurable (f:=fun x:Cf=>b (t•x)^2) (by fun_prop)).mul i.1) (by fun_prop) (fun t _ x=>by rw [norm_mul,norm_of_nonneg (sq_nonneg _)];/-> g : Cf → ℝ;  i : Integrable g volume;  t : ℝ;  x✝ : t ∈ Set.Ioo 0 1;  x : Cf  ⊢ b (t • x) ^ 2 * ‖g x‖ ≤ ‖g x‖ -/ exact mul_le_of_le_one_left (norm_nonneg _) (b1 _))
 --> w : ∀ {g : Cf → ℝ}, Integrable g volume → (∀ t ∈ Set.Ioo 0 1, Integrable (fun x => b (t • x) ^ 2 * g x) volume) ∧ Tendsto (fun t => ∫ (x : Cf), b (t • x) ^ 2 * g x) L (𝓝 (∫ (x : Cf), b (0 • x) ^ 2 * g x))
 let F (e:Cf) (t:ℝ) (x:Cf):=(b (t•x)*fderiv ℝ f x e+t*fderiv ℝ b (t•x) e*f x)^2
 have z (k i):(∀t∈Set.Ioo 0 1,Integrable (F (Pi.single i (ek k)) t))∧Tendsto (fun t=>∫x,F (Pi.single i (ek k)) t x) L (𝓝 (T k i)):=by
  have H:=K k i
  --> H : HI (fun x => (fderiv ℝ f x) (Pi.single i (ek k)) ^ 2) (T k i) volume
  generalize (Pi.single i (ek k):Cf)=e at *
  --> e : Fin 32 → Space;  H : HI (fun x => (fderiv ℝ f x) e ^ 2) (T k i) volume
  --> ⊢ (∀ t ∈ Set.Ioo 0 1, Integrable (F e t) volume) ∧ Tendsto (fun t => ∫ (x : Cf), F e t x) L (𝓝 (T k i))
  obtain ⟨C,h⟩:=(bc.fderiv_apply ℝ e).exists_bound_of_continuous (by fun_prop)
  --> C : ℝ;  h : ∀ (x : Cf), ‖(fderiv ℝ b x) e‖ ≤ C
  have:=dc (F e) _ ((H.add (N.mul (C^2))).mul 2).1 (fun t=>Continuous.aestronglyMeasurable (by unfold F;fun_prop)) (by unfold F;fun_prop) (fun t k x=>by
   --> H : HI (fun x => (fderiv ℝ f x) e ^ 2) (T k✝ i) volume;  t : ℝ;  k : t ∈ Set.Ioo 0 1;  x : Cf
   --> ⊢ ‖F e t x‖ ≤ 2 * ((fderiv ℝ f x) e ^ 2 + C ^ 2 * f x ^ 2)
   have q:‖t*fderiv ℝ b (t•x) e‖≤C:=by rw [norm_mul,norm_of_nonneg k.1.le];/-> ⊢ t * ‖(fderiv ℝ b (t • x)) e‖ ≤ C -/ exact (mul_le_of_le_one_left (norm_nonneg _) k.2.le).trans (h _)
   have r:=sq_le_sq.2 (q.trans (le_abs_self C))
   --> r : (t * (fderiv ℝ b (t • x)) e) ^ 2 ≤ C ^ 2
   rw [norm_of_nonneg (sq_nonneg _)]
   --> ⊢ (b (t • x) * (fderiv ℝ f x) e + t * (fderiv ℝ b (t • x)) e * f x) ^ 2 ≤ …
   nlinarith only [mul_le_mul_of_nonneg_right r (sq_nonneg (f x)),mul_le_mul_of_nonneg_right (b1 (t•x)) (sq_nonneg (fderiv ℝ f x e)),sq_nonneg (b (t•x)*fderiv ℝ f x e-t*fderiv ℝ b (t•x) e*f x)])
  --> this : (∀ t ∈ Set.Ioo 0 1, Integrable (F e t) volume) ∧ Tendsto (fun t => ∫ (x : Cf), F e t x) L (𝓝 (∫ (x : Cf), F e 0 x))
  exact ⟨this.1,by simpa [F,b0,H.2] using this.2⟩
 have l:=(w N.1).2;have m:=(w V.1).2
 --> l : Tendsto (fun t => ∫ (x : Cf), b (t • x) ^ 2 * f x ^ 2) L (𝓝 (∫ (x : Cf), b (0 • x) ^ 2 * f x ^ 2))
 --> m : Tendsto (fun t => ∫ (x : Cf), b (t • x) ^ 2 * (Mol.potential x * f x ^ 2)) L (𝓝 (∫ (x : Cf), b (0 • x) ^ 2 * (Mol.potential x * f x ^ 2)))
 simp only [zero_smul,b0,one_pow,one_mul,N.2,V.2] at l m
 --> l : Tendsto (fun t => ∫ (x : Cf), b (t • x) ^ 2 * f x ^ 2) L (𝓝 n)
 --> m : Tendsto (fun t => ∫ (x : Cf), b (t • x) ^ 2 * (Mol.potential x * f x ^ 2)) L (𝓝 v)
 obtain ⟨t,ht,hn,hu⟩:=(ev.and ((l.eventually_const_lt p).and (((((tendsto_finset_sum univ fun k _=>tendsto_finset_sum univ fun i _=>(z k i).2).const_mul (1/2)).add m).div l p.ne').eventually_lt_const u))).exists
 --> t : ℝ;  ht : t ∈ Set.Ioo 0 1;  hn : 0 < ∫ (x : Cf), b (t • x) ^ 2 * f x ^ 2
 --> hu : ((fun x => (1 / 2 * ∑ c, ∑ c_1, ∫ (x_1 : Cf), F (Pi.single c_1 (ek c)) x x_1) + ∫ (x_1 : Cf), b (x • x_1) ^ 2 * (Mol.potential x_1 * f x_1 ^ 2)) / fun t => ∫ (x : Cf), b (t • x) ^ 2 * f x ^ 2) t < U
 obtain ⟨a,ha⟩:∃a:ℝ,a^2=(∫x,b (t•x)^2*f x^2)⁻¹:=⟨_,sq_sqrt (by positivity)⟩
 have sm:ContDiff ℝ (⊤:ℕ∞) fun x=>a*(b (t•x)*f x):=by fun_prop
 have de (x e):fderiv ℝ (fun x=>a*(b (t•x)*f x)) x e^2=a^2*F e t x:=by
  have h:=line sm x e
  --> h : HasDerivAt (fun t_1 => a * (b (t • (x + t_1 • e)) * f (x + t_1 • e))) ((fderiv ℝ (fun x => a * (b (t • x) * f x)) x) e) 0
  simp only [smul_add,smul_comm t _ e] at h
  --> h : HasDerivAt (fun t_1 => a * (b (t • x + t_1 • t • e) * f (x + t_1 • e))) … 0
  rw [h.unique (((line bs (t•x) (t•e)).mul (line c x e)).const_mul a)];simp [F];/-> ⊢ (a * (t * (fderiv ℝ b (t • x)) e * f x + b (t • x) * (fderiv ℝ f x) e)) ^ 2 = a ^ 2 * (b (t • x) * (fderiv ℝ f x) e + t * (fderiv ℝ b (t • x)) e * f x) ^ 2 -/ ring
 refine ⟨_,⟨sm,(bc.comp_smul ht.1.ne').mul_right.mul_left,?_,?_⟩,?_⟩
 --> ⊢ Mol.Allowed fun x => a * (b (t • x) * f x)
 · intro i j n s x
   --> N : HI (fun x => f x ^ 2) n✝ volume;  p : 0 < n✝;  u : (1 / 2 * ∑ k, ∑ i, T k i + v) / n✝ < U
   --> l : Tendsto (fun t => ∫ (x : Cf), b (t • x) ^ 2 * f x ^ 2) L (𝓝 n✝);  i j : Fin 32;  n : i ≠ j
   --> s : ↑i < 16 ↔ ↑j < 16;  x : Fin 32 → Space
   --> ⊢ (fun x => a * (b (t • x) * f x)) (x ∘ ⇑(Equiv.swap i j)) = -(fun x => a * (b (t • x) * f x)) x
   have:b (t•(x∘Equiv.swap i j))=b (t•x):=sy (t•x) _
   simp only [this,P i j n s x];/-> ⊢ a * (b (t • x) * -f x) = -(a * (b (t • x) * f x)) -/ ring
 --> ⊢ ∫ (x : Fin 32 → Space), (a * (b (t • x) * f x)) ^ 2 = 1
 · simp only [mul_pow,integral_const_mul,ha];/-> ⊢ (∫ (x : Cf), b (t • x) ^ 2 * f x ^ 2)⁻¹ * ∫ (a : Fin 32 → Space), b (t • a) ^ 2 * f a ^ 2 = 1 -/ exact inv_mul_cancel₀ hn.ne'
 --> ⊢ (Mol.energy fun x => a * (b (t • x) * f x)) < U
 have H:=(((HI.sum univ fun k _=>HI.sum univ fun i _=>⟨(z k i).1 t ht,rfl⟩).mul (1/2)).add ⟨(w V.1).1 t ht,rfl⟩).mul (a^2)
 --> H : HI (fun x => a ^ 2 * (1 / 2 * ∑ i, ∑ i_1, F (Pi.single i_1 (ek i)) t x + b (t • x) ^ 2 * (Mol.potential x * f x ^ 2))) (a ^ 2 * (1 / 2 * ∑ i, ∑ i_1, ∫ (x : Cf), F (Pi.single i_1 (ek i)) t x ∂volume + ∫ (x : Cf), b (t • x) ^ 2 * (Mol.potential x * f x ^ 2) ∂volume)) volume
 refine lt_of_eq_of_lt (H.cg (fun x=>?_) ?_).2 hu
 --> x : Cf
 --> ⊢ a ^ 2 * (1 / 2 * ∑ i, ∑ i_1, F (Pi.single i_1 (ek i)) t x + b (t • x) ^ 2 * (Mol.potential x * f x ^ 2)) = kinetic Mol.mass (fun x => a * (b (t • x) * f x)) x + Mol.potential x * (fun x => a * (b (t • x) * f x)) x ^ 2
 · simp only [kin,de,←mul_sum];/-> ⊢ … = 1 / 2 * (a ^ 2 * ∑ i, ∑ i_1, F (Pi.single i_1 (ek i)) t x) + Mol.potential x * (a * (b (t • x) * f x)) ^ 2 -/ ring
 --> ⊢ a ^ 2 * (1 / 2 * ∑ i, ∑ i_1, ∫ (x : Cf), F (Pi.single i_1 (ek i)) t x ∂volume + ∫ (x : Cf), b (t • x) ^ 2 * (Mol.potential x * f x ^ 2) ∂volume) = ((fun x => (1 / 2 * ∑ c, ∑ c_1, ∫ (x_1 : Cf), F (Pi.single c_1 (ek c)) x x_1) + ∫ (x_1 : Cf), b (x • x_1) ^ 2 * (Mol.potential x_1 * f x_1 ^ 2)) / fun t => ∫ (x : Cf), b (t • x) ^ 2 * f x ^ 2) t
 · rw [ha,inv_mul_eq_div];/-> ⊢ … / ∫ (x : Cf), b (t • x) ^ 2 * f x ^ 2 = … -/ rfl
def XX (p:ℕ):Space:=WithLp.toLp 2 fun k=>X p k
def bs (p:ℕ):=G (sw p) (XX p)
def cp (p q:ℕ):=ce (sw p) (sw q) (XX p) (XX q)
def orb (a:ℕ) (x:Space):=∑p∈range 91,CO a p*bs p x
@[fun_prop] lemma orbs (a):ContDiff ℝ (⊤:ℕ∞) (orb a) := by unfold orb bs;/-> ⊢ ContDiff ℝ ↑⊤ fun x => ∑ p ∈ range 91, CO a p * G (sw p) (XX p) x -/ fun_prop
def bi (M:ℕ→ℕ→ℝ) (a b:ℕ):=∑p∈range 91,∑q∈range 91,CO a p*CO b q*M p q
lemma biI {α} [MeasureSpace α] {f:ℕ→α→ℝ} {w:α→ℝ} {M:ℕ→ℕ→ℝ} (h:∀p<91,∀q<91,HI (fun x=>f p x*f q x*w x) (M p q)) (a b):HI (fun x=>(∑p∈range 91,CO a p*f p x)*(∑p∈range 91,CO b p*f p x)*w x) (bi M a b) := by
 refine (HI.sum _ fun p i=>HI.sum _ fun q j=>(h p (mem_range.1 i) q (mem_range.1 j)).mul (CO a p*CO b q)).cg (fun x=>?_) rfl
 --> x : α  ⊢ ∑ i ∈ range 91, ∑ i_1 ∈ range 91, CO a i * CO b i_1 * (f i x * f i_1 x * w x) = …
 rw [sum_mul_sum];simp only [sum_mul];congr! 2;/-> a✝¹ : x✝¹ ∈ range 91;  a✝ : x✝ ∈ range 91  ⊢ CO a x✝¹ * CO b x✝ * (f x✝¹ x * f x✝ x * w x) = CO a x✝¹ * f x✝¹ x * (CO b x✝ * f x✝ x) * w x -/ ring
section
variable (H:Facts)
include H
lemma bp {p q} (i:p<91) (j:q<91):0<ww p q∧∀x,bs p x*bs q x=SS p q*G (ww p q) (cp p q) x := by
 have a:=H.1 p i;have b:=H.1 q j
 --> a : 0 < sw p;  b : 0 < sw q
 refine ⟨by unfold ww;positivity,fun x=>?_⟩
 --> x : Space
 rw [bs,bs,GG a b,G,ns,SS,sum_range];/-> ⊢ gg (sw p + sw q) (∑ k, ((XX p).ofLp k - (XX q).ofLp k) ^ 2) * G (sw p * sw q / (sw p + sw q)) (ce (sw p) (sw q) (XX p) (XX q)) x = gg (sw p + sw q) (∑ i, (X p ↑i - X q ↑i) ^ 2) * G (ww p q) (cp p q) x -/ rfl
lemma oS {a b} (i:a<16) (j:b<16):HI (fun x=>orb a x*orb b x) (if a=b then 1 else 0) := by
 refine (biI (f:=bs) (w:=fun _=>1) (M:=SS) (fun p i q j=>by simpa [(bp H i j).2] using (G1 (bp H i j).1 (cp p q)).mul (SS p q)) a b).cg (fun x=>mul_one _) ?_
 --> ⊢ bi SS a b = if a = b then 1 else 0
 let B (f g:ℕ→ℝ):=∑u∈range 91,∑v∈range 91,f u*g v*SS u v
 have sy (f g):B f g=B g f:=by
  unfold B;rw [sum_comm];refine sum_congr rfl fun u _=>sum_congr rfl fun v _=>?_
  --> u : ℕ;  x✝¹ : u ∈ range 91;  v : ℕ;  x✝ : v ∈ range 91  ⊢ f v * g u * SS v u = g u * f v * SS u v
  simp only [SS,add_comm (sw u),sub_sq_comm (X u _),mul_comm (g u)]
 have li (f g k:ℕ→ℝ) (c:ℝ):B (fun p=>f p-c*g p) k=B f k-c*B g k:=by simp only [B,sub_mul,sum_sub_distrib,mul_sum,mul_assoc]
 have st (n a):GS (n+1) a=if a<n+1 then GS n a else fun p=>GS n a p-B (GS n a) (GS n n)/B (GS n n) (GS n n)*GS n n p:=by
  ext p;rw [GS];/-> p : ℕ  ⊢ (if n + 1 = 0 then C0 a p else if a < n + 1 then GS (n + 1 - 1) a p else GS (n + 1 - 1) a p - ((∑ u ∈ range 91, ∑ v ∈ range 91, GS (n + 1 - 1) a u * GS (n + 1 - 1) (n + 1 - 1) v * SS u v) / ∑ u ∈ range 91, ∑ v ∈ range 91, GS (n + 1 - 1) (n + 1 - 1) u * GS (n + 1 - 1) (n + 1 - 1) v * SS u v) * GS (n + 1 - 1) (n + 1 - 1) p) = (if a < n + 1 then GS n a else …) p -/ by_cases h:a<n+1 <;> simp [h,B]
 have o (n):n≤16→∀a b,b<a→b<n→B (GS n a) (GS n b)=0:=by
  induction n with
  --> ⊢ 0 ≤ 16 → ∀ (a b : ℕ), b < a → b < 0 → B (GS 0 a) (GS 0 b) = 0
  | zero=>simp
  | succ n ih=>
   --> ih : n ≤ 16 → ∀ (a b : ℕ), b < a → b < n → B (GS n a) (GS n b) = 0
   --> ⊢ n + 1 ≤ 16 → ∀ (a b : ℕ), b < a → b < n + 1 → B (GS (n + 1) a) (GS (n + 1) b) = 0
   intro l a b u v
   --> i : a✝ < 16;  j : b✝ < 16;  l : n + 1 ≤ 16;  u : b < a;  v : b < n + 1
   have ih:=ih (by omega)
   --> ih : ∀ (a b : ℕ), b < a → b < n → B (GS n a) (GS n b) = 0
   rw [st,st,if_pos v];split_ifs
   --> h✝ : a < n + 1  ⊢ B (GS n a) (GS n b) = 0
   · exact ih a b u (by omega)
   --> h✝ : ¬a < n + 1
   --> ⊢ B (fun p => GS n a p - B (GS n a) (GS n n) / B (GS n n) (GS n n) * GS n n p) (GS n b) = 0
   rw [li];by_cases e:b=n
   --> e : b = n
   --> ⊢ B (GS n a) (GS n b) - B (GS n a) (GS n n) / B (GS n n) (GS n n) * B (GS n n) (GS n b) = 0
   · have:B (GS n n) (GS n n)≠0:=(H.2.1 n l).1.ne'
     rw [e,div_mul_cancel₀ _ this,sub_self]
   --> e : ¬b = n
   --> ⊢ B (GS n a) (GS n b) - B (GS n a) (GS n n) / B (GS n n) (GS n n) * B (GS n n) (GS n b) = 0
   rw [ih a b u (by omega),ih n b (by omega) (by omega)];/-> ⊢ 0 - B (GS n a) (GS n n) / B (GS n n) (GS n n) * 0 = 0 -/ simp
 have e:bi SS a b=B (GS 16 a) (GS 16 b)/(√(OV 16 a a)*√(OV 16 b b)):=by
  simp only [bi,B,CO,sum_div];/-> ⊢ ∑ p ∈ range 91, ∑ q ∈ range 91, GS 16 a p / √(OV 16 a a) * (GS 16 b q / √(OV 16 b b)) * SS p q = ∑ x ∈ range 91, ∑ i ∈ range 91, GS 16 a x * GS 16 b i * SS x i / (√(OV 16 a a) * √(OV 16 b b)) -/ refine sum_congr rfl fun u _=>sum_congr rfl fun v _=>by ring
 rw [e];rcases lt_trichotomy a b with h|rfl|h
 --> h : a < b  ⊢ B (GS 16 a) (GS 16 b) / (√(OV 16 a a) * √(OV 16 b b)) = if a = b then 1 else 0
 · rw [sy,o 16 le_rfl b a h i];/-> ⊢ 0 / (√(OV 16 a a) * √(OV 16 b b)) = if a = b then 1 else 0 -/ simp [h.ne]
 --> j : a < 16;  e : bi SS a a = B (GS 16 a) (GS 16 a) / (√(OV 16 a a) * √(OV 16 a a))
 --> ⊢ B (GS 16 a) (GS 16 a) / (√(OV 16 a a) * √(OV 16 a a)) = if a = a then 1 else 0
 · have:=(H.2.1 a i).2
   --> this : 0 < OV 16 a a
   rw [mul_self_sqrt this.le,if_pos rfl];/-> ⊢ B (GS 16 a) (GS 16 a) / OV 16 a a = 1 -/ exact div_self this.ne'
 --> h : b < a  ⊢ B (GS 16 a) (GS 16 b) / (√(OV 16 a a) * √(OV 16 b b)) = if a = b then 1 else 0
 · rw [o 16 le_rfl a b h j];simp [h.ne']
lemma oV (c a b):HI (fun x=>orb a x*orb b x*(1/‖x-RR c‖)) (bi (VA · · c) a b) :=
 biI (fun p i q j=>((GV (bp H i j).1 (cp p q) (RR c)).mul (SS p q)).cg (fun x=>by rw [(bp H i j).2];ring) (by rw [ns,VA,sum_range];rfl)) a b
def db (k:Fin 3) (p:ℕ) (x:Space):=bs p x*(-2/sw p*(x k-X p k))
def dor (k:Fin 3) (a:ℕ) (x:Space):=∑p∈range 91,CO a p*db k p x
lemma oT (k a b):HI (fun x=>dor k a x*dor k b x*1) (bi (TK · · k) a b) :=
 biI (fun p i q j=>((G2 (bp H i j).1 (cp p q) k (X p k) (X q k)).mul (4/(sw p*sw q)*SS p q)).cg (fun x=>by rw [db,db,mul_mul_mul_comm (bs p x),(bp H i j).2];ring) rfl) a b
def W (a b c d:ℕ):=bi (fun p q=>bi (ER p q) c d) a b
lemma oE (a b c d):HI (fun x:Space×Space=>orb a x.1*orb b x.1*(orb c x.2*orb d x.2*(1/‖x.2-x.1‖))) (W a b c d) := by
 refine biI (f:=fun p (x:Space×Space)=>bs p x.1) (fun p i q j=>?_) a b
 --> p : ℕ;  i : p < 91;  q : ℕ;  j : q < 91
 --> ⊢ HI (fun x => bs p x.1 * bs q x.1 * (orb c x.2 * orb d x.2 * (1 / ‖x.2 - x.1‖))) (bi (ER p q) c d) volume
 refine (biI (f:=fun p (x:Space×Space)=>bs p x.2) (w:=fun x=>bs p x.1*bs q x.1*(1/‖x.2-x.1‖)) (fun u k v l=>?_) c d).cg (fun x=>by unfold orb;ring) rfl
 --> u : ℕ;  k : u < 91;  v : ℕ;  l : v < 91
 --> ⊢ HI (fun x => bs u x.2 * bs v x.2 * (bs p x.1 * bs q x.1 * (1 / ‖x.2 - x.1‖))) (ER p q u v) volume
 exact ((GE2 (bp H i j).1 (bp H k l).1 (cp p q) (cp u v)).mul (SS p q*SS u v)).cg (fun x=>by rw [(bp H i j).2,(bp H k l).2];ring) (by rw [ns,ER,sum_range];/-> ⊢ SS p q * SS u v * KB (ww p q + ww u v) (∑ k, ((cp p q).ofLp k - (cp u v).ofLp k) ^ 2) = SS p q * SS u v * KB (ww p q + ww u v) (∑ i, (PP p q ↑i - PP u v ↑i) ^ 2) -/ rfl)
end
abbrev Pm:=Equiv.Perm (Fin 32)
@[irreducible] def Gr:Finset Pm:=(Set.toFinite {s:Pm|∀i,(s i).val<16↔i.val<16}).toFinset
lemma mg {s}:s∈Gr↔∀i,(s i).val<16↔i.val<16 := by rw [Gr,Set.Finite.mem_toFinset];/-> ⊢ s ∈ {s | ∀ (i : Fin 32), ↑(s i) < 16 ↔ ↑i < 16} ↔ ∀ (i : Fin 32), ↑(s i) < 16 ↔ ↑i < 16 -/ rfl
def sg (s:Pm):ℝ:=((Equiv.Perm.sign s:ℤ):ℝ)
lemma sg2 (s):sg s*sg s=1 := by rcases Int.units_eq_one_or (Equiv.Perm.sign s) with h|h <;> simp [sg,h]
lemma sgs (s) {i j} (h:i≠j):sg (s*Equiv.swap i j)= -sg s := by simp [sg,h]
lemma gsw {s} (h:s∈Gr) (i j):s*Equiv.swap i j∈Gr↔(i.val<16↔j.val<16) := by
 simp only [mg,Equiv.Perm.mul_apply,mg.1 h]
 --> ⊢ (∀ (i_1 : Fin 32), ↑((Equiv.swap i j) i_1) < 16 ↔ ↑i_1 < 16) ↔ (↑i < 16 ↔ ↑j < 16)
 exact ⟨fun h=>by simpa using h j,fun h k=>by grind⟩
def ix (s:Pm) (i:Fin 32):ℕ:=(s i).val%16
def Ps (x:Cf):=∑s∈Gr,sg s*∏k,orb (ix s k) (x k)
def Pr (f:ℕ→Space→ℝ) (i) (x:Cf):=∑s∈Gr,sg s*(f (ix s i) (x i)*∏k∈univ.erase i,orb (ix s k) (x k))
lemma Pe (i x):Pr orb i x=Ps x := sum_congr rfl fun s _=>by rw [←mul_prod_erase univ _ (mem_univ i)]
lemma Pss:ContDiff ℝ (⊤:ℕ∞) Ps := by unfold Ps;/-> ⊢ ContDiff ℝ ↑⊤ fun x => ∑ s ∈ Gr, sg s * ∏ k, orb (ix s k) (x k) -/ fun_prop
lemma Pp:Pauli 16 Ps := by
 intro i j n h x
 --> i j : Fin 32;  n : i ≠ j;  h : ↑i < 16 ↔ ↑j < 16;  x : Fin 32 → Space
 --> ⊢ Ps (x ∘ ⇑(Equiv.swap i j)) = -Ps x
 rw [Ps,Ps,←sum_neg_distrib]
 --> ⊢ ∑ s ∈ Gr, sg s * ∏ k, orb (ix s k) ((x ∘ ⇑(Equiv.swap i j)) k) = ∑ x_1 ∈ Gr, -(sg x_1 * ∏ k, orb (ix x_1 k) (x k))
 refine sum_equiv (Equiv.mulRight (Equiv.swap i j)) (fun s=>⟨fun k=>(gsw k i j).2 h,fun k=>by simpa using (gsw k i j).2 h⟩) fun s _=>?_
 --> s : Pm;  x✝ : s ∈ Gr
 --> ⊢ … = -(sg ((Equiv.mulRight (Equiv.swap i j)) s) * ∏ k, orb (ix ((Equiv.mulRight (Equiv.swap i j)) s) k) (x k))
 rw [←Equiv.prod_comp (Equiv.swap i j)];/-> ⊢ sg s * ∏ i_1, orb (ix s ((Equiv.swap i j) i_1)) ((x ∘ ⇑(Equiv.swap i j)) ((Equiv.swap i j) i_1)) = … -/ simp [sgs s n,ix]
lemma Pd (x i k):fderiv ℝ Ps x (Pi.single i (ek k))=Pr (dor k) i x := by
 have d (p) (y:Space):HasDerivAt (fun t:ℝ=>bs p (y+t•ek k)) (db k p y) 0:=by
  refine (((nsd y (XX p) k).neg.div_const (sw p)).exp.div_const (√(π*sw p)^3)).congr_deriv ?_
  --> ⊢ rexp ((-fun t => ‖y + t • ek k - XX p‖ ^ 2) 0 / sw p) * (-(2 * (y.ofLp k - (XX p).ofLp k)) / sw p) / √(π * sw p) ^ 3 = db k p y
  simp [db,bs,G,gg,XX];/-> ⊢ rexp (-‖y - WithLp.toLp 2 fun k => X p ↑k‖ ^ 2 / sw p) * (-(2 * (y.ofLp k - X p ↑k)) / sw p) / √(π * sw p) ^ 3 = rexp (-‖y - WithLp.toLp 2 fun k => X p ↑k‖ ^ 2 / sw p) / √(π * sw p) ^ 3 * (-2 / sw p * (y.ofLp k - X p ↑k)) -/ ring
 refine (line Pss x _).unique ?_
 --> ⊢ HasDerivAt (fun t => Ps (x + t • Pi.single i (ek k))) (Pr (dor k) i x) 0
 simp only [←Pe i,Pr]
 --> ⊢ HasDerivAt (fun t => ∑ s ∈ Gr, sg s * (orb (ix s i) ((x + t • Pi.single i (ek k)) i) * ∏ k_1 ∈ univ.erase i, orb (ix s k_1) ((x + t • Pi.single i (ek k)) k_1))) (∑ s ∈ Gr, sg s * (dor k (ix s i) (x i) * ∏ k ∈ univ.erase i, orb (ix s k) (x k))) 0
 refine .fun_sum fun s _=>.const_mul _ ?_
 --> s : Pm;  x✝ : s ∈ Gr  ⊢ HasDerivAt (fun t => … * …) … 0
 have e (t:ℝ):∏j∈univ.erase i,orb (ix s j) ((x+t•(Pi.single i (ek k):Cf)) j)=∏j∈univ.erase i,orb (ix s j) (x j):=prod_congr rfl fun j h=>by simp [ne_of_mem_erase h]
 simp only [e];simp only [Pi.add_apply,Pi.smul_apply,Pi.single_eq_same]
 --> ⊢ HasDerivAt (fun t => orb (ix s i) (x i + t • ek k) * ∏ j ∈ univ.erase i, orb (ix s j) (x j)) (dor k (ix s i) (x i) * ∏ j ∈ univ.erase i, orb (ix s j) (x j)) 0
 exact .mul_const (.fun_sum fun p _=>(d p _).const_mul _) _
lemma s32 (f:ℕ→ℝ):∑i:Fin 32,f i=∑a∈range 16,(f a+f (16+a)) := by rw [←sum_range,sum_add_distrib];/-> ⊢ ∑ i ∈ range 32, f i = ∑ x ∈ range 16, f x + ∑ x ∈ range 16, f (16 + x) -/ exact sum_range_add f 16 16
lemma tr (M):∑a∈range 16,bi M a a=∑p∈range 91,∑q∈range 91,DM p q*M p q := by
 simp only [bi,DM,sum_mul,sum_comm (s:=range 16) (t:=range 91)]
lemma trs (M):∑i,∑s∈Gr,bi M (ix s i) (ix s i)=Gr.card*(2*∑p∈range 91,∑q∈range 91,DM p q*M p q) := by
 rw [sum_comm,←nsmul_eq_mul];refine sum_eq_card_nsmul fun s _=>?_
 --> s : Pm;  x✝ : s ∈ Gr
 --> ⊢ ∑ x, bi M (ix s x) (ix s x) = 2 * ∑ p ∈ range 91, ∑ q ∈ range 91, DM p q * M p q
 refine (Equiv.sum_comp s (fun i=>bi M (i.val%16) (i.val%16))).trans ?_
 --> ⊢ ∑ i, bi M (↑i % 16) (↑i % 16) = 2 * ∑ p ∈ range 91, ∑ q ∈ range 91, DM p q * M p q
 rw [s32 (fun i=>bi M (i%16) (i%16)),←tr,mul_sum]
 --> ⊢ ∑ a ∈ range 16, (bi M (a % 16) (a % 16) + bi M ((16 + a) % 16) ((16 + a) % 16)) = ∑ i ∈ range 16, 2 * bi M i i
 exact sum_congr rfl fun a h=>by simp [Nat.mod_eq_of_lt (mem_range.1 h),two_mul]
def J (a b:ℕ):=W (a%16) (a%16) (b%16) (b%16)-if (a<16↔b<16) then W (a%16) (b%16) (b%16) (a%16) else 0
lemma Js:∑i,∑j,∑s∈Gr,J (s i) (s j)=Gr.card*(2*∑p∈range 91,∑u∈range 91,EP p u) := by
 simp only [sum_comm (t:=Gr)];rw [←nsmul_eq_mul];refine sum_eq_card_nsmul fun s _=>?_
 --> s : Pm;  x✝ : s ∈ Gr  ⊢ ∑ x, ∑ x_1, J ↑(s x) ↑(s x_1) = 2 * ∑ p ∈ range 91, ∑ u ∈ range 91, EP p u
 rw [Equiv.sum_comp s (fun i=>∑j,J i (s j)),sum_congr rfl fun (i:Fin 32) _=>Equiv.sum_comp s (fun j=>J i j),s32 (fun i=>∑j:Fin 32,J i j)]
 --> ⊢ ∑ a ∈ range 16, (∑ j, J a ↑j + ∑ j, J (16 + a) ↑j) = 2 * ∑ p ∈ range 91, ∑ u ∈ range 91, EP p u
 trans ∑a∈range 16,∑b∈range 16,(4*W a a b b-2*W a b b a)
 --> ⊢ … = ∑ a ∈ range 16, ∑ b ∈ range 16, (4 * W a a b b - 2 * W a b b a)
 · simp only [s32,←sum_add_distrib];refine sum_congr rfl fun a h=>sum_congr rfl fun b k=>?_
   --> a : ℕ;  h : a ∈ range 16;  b : ℕ;  k : b ∈ range 16
   --> ⊢ J a b + J a (16 + b) + (J (16 + a) b + J (16 + a) (16 + b)) = 4 * W a a b b - 2 * W a b b a
   rw [mem_range] at h k;simp [J,h,k,Nat.mod_eq_of_lt h,Nat.mod_eq_of_lt k];/-> h : a < 16;  k : b < 16  ⊢ W a a b b - W a b b a + W a a b b + (W a a b b + (W a a b b - W a b b a)) = 4 * W a a b b - 2 * W a b b a -/ ring
 --> ⊢ ∑ a ∈ range 16, ∑ b ∈ range 16, (4 * W a a b b - 2 * W a b b a) = 2 * ∑ p ∈ range 91, ∑ u ∈ range 91, EP p u
 simp only [EP,DM,mul_assoc (2:ℝ),sum_mul_sum]
 --> ⊢ … = 2 * ∑ x ∈ range 91, ∑ u ∈ range 91, ∑ x_1 ∈ range 91, ∑ x_2 ∈ range 91, (2 * ∑ i ∈ range 16, ∑ j ∈ range 16, CO i x * CO i x_1 * (CO j u * CO j x_2) - ∑ i ∈ range 16, ∑ j ∈ range 16, CO i x * CO i x_2 * (CO j u * CO j x_1)) * ER x x_1 u x_2
 simp only [W,bi,mul_sum,←sum_sub_distrib,sum_mul,sum_comm (s:=range 16) (t:=range 91)]
 refine sum_congr rfl fun p _=>?_
 --> p : ℕ;  x✝ : p ∈ range 91  ⊢ (long)
 rw [sum_comm]
 iterate 5 refine sum_congr rfl fun _ _=>?_
 --> x✝⁸ : x✝⁹ ∈ range 91;  x✝⁶ : x✝⁷ ∈ range 91;  x✝⁴ : x✝⁵ ∈ range 91;  x✝² : x✝³ ∈ range 16
 --> x✝ : x✝¹ ∈ range 16
 --> ⊢ 4 * (CO x✝³ p * CO x✝³ x✝⁷ * (CO x✝¹ x✝⁹ * CO x✝¹ x✝⁵ * ER p x✝⁷ x✝⁹ x✝⁵)) - 2 * (CO x✝³ p * CO x✝¹ x✝⁷ * (CO x✝¹ x✝⁹ * CO x✝³ x✝⁵ * ER p x✝⁷ x✝⁹ x✝⁵)) = 2 * ((2 * (CO x✝³ p * CO x✝³ x✝⁷ * (CO x✝¹ x✝⁹ * CO x✝¹ x✝⁵)) - CO x✝³ p * CO x✝³ x✝⁵ * (CO x✝¹ x✝⁹ * CO x✝¹ x✝⁷)) * ER p x✝⁷ x✝⁹ x✝⁵)
 ring
lemma tri (n):∑p∈range n,(EP p p+2*∑u∈range p,EP p u)=∑p∈range n,∑u∈range n,EP p u := by
 have s (p u):EP p u=EP u p:=by
  unfold EP;rw [sum_comm];refine sum_congr rfl fun v _=>sum_congr rfl fun q _=>?_
  --> v : ℕ;  x✝¹ : v ∈ range 91;  q : ℕ;  x✝ : q ∈ range 91
  --> ⊢ (2 * DM p q * DM u v - DM p v * DM u q) * ER p q u v = (2 * DM u v * DM p q - DM u q * DM p v) * ER u v p q
  simp only [ER,add_comm (ww p q),sub_sq_comm (PP p q _)];/-> ⊢ … * (SS p q * SS u v * KB (ww u v + ww p q) (∑ x ∈ range 3, (PP u v x - PP p q x) ^ 2)) = … * (SS u v * SS p q * KB (ww u v + ww p q) (∑ k ∈ range 3, (PP u v k - PP p q k) ^ 2)) -/ ring
 induction n with
 --> ⊢ ∑ p ∈ range 0, (EP p p + 2 * ∑ u ∈ range p, EP p u) = ∑ p ∈ range 0, ∑ u ∈ range 0, EP p u
 | zero=>simp
 --> h : ∑ p ∈ range n, (EP p p + 2 * ∑ u ∈ range p, EP p u) = ∑ p ∈ range n, ∑ u ∈ range n, EP p u
 --> ⊢ ∑ p ∈ range (n + 1), (EP p p + 2 * ∑ u ∈ range p, EP p u) = ∑ p ∈ range (n + 1), ∑ u ∈ range (n + 1), EP p u
 | succ n h=>rw [sum_range_succ,h];simp only [sum_range_succ,sum_add_distrib,s _ n];/-> ⊢ ∑ p ∈ range n, ∑ u ∈ range n, EP p u + (EP n n + 2 * ∑ u ∈ range n, EP n u) = ∑ p ∈ range n, ∑ u ∈ range n, EP p u + ∑ u ∈ range n, EP n u + (∑ u ∈ range n, EP n u + EP n n) -/ ring
section
variable (H:Facts)
include H
lemma oD {s t} (h:s∈Gr) (k:t∈Gr) (i):HI (fun x=>orb (ix s i) x*orb (ix t i) x) (if s i=t i then 1 else 0) := by
 have:=mg.1 h i;have:=mg.1 k i
 --> this✝ : ↑(s i) < 16 ↔ ↑i < 16;  this : ↑(t i) < 16 ↔ ↑i < 16
 exact (oS H (Nat.mod_lt (s i) (by simp)) (Nat.mod_lt (t i) (by simp))).cg (fun _=>rfl) (if_congr (by omega) rfl rfl)
lemma S1 {f:ℕ→Space→ℝ} {w:Space→ℝ} {M:ℕ→ℕ→ℝ} (h:∀a b,HI (fun x=>f a x*f b x*w x) (M a b)) (i):HI (fun x=>w (x i)*Pr f i x^2) (∑s∈Gr,M (ix s i) (ix s i)) := by
 refine (HI.sum Gr fun s a=>HI.sum Gr fun t b=>(one (oD H a b) i (h (ix s i) (ix t i))).mul (sg s*sg t)).cg (fun x=>?_) (sum_congr rfl fun s a=>?_)
 --> x : Cf
 --> ⊢ ∑ i_1 ∈ Gr, ∑ i_2 ∈ Gr, sg i_1 * sg i_2 * (f (ix i_1 i) (x i) * f (ix i_2 i) (x i) * w (x i) * ∏ k ∈ univ.erase i, orb (ix i_1 k) (x k) * orb (ix i_2 k) (x k)) = w (x i) * Pr f i x ^ 2
 · rw [sq,Pr,sum_mul_sum];simp only [mul_sum,prod_mul_distrib];/-> ⊢ ∑ x_1 ∈ Gr, ∑ x_2 ∈ Gr, sg x_1 * sg x_2 * (f (ix x_1 i) (x i) * f (ix x_2 i) (x i) * w (x i) * ((∏ x_3 ∈ univ.erase i, orb (ix x_1 x_3) (x x_3)) * ∏ x_3 ∈ univ.erase i, orb (ix x_2 x_3) (x x_3))) = ∑ x_1 ∈ Gr, ∑ i_1 ∈ Gr, w (x i) * (sg x_1 * (f (ix x_1 i) (x i) * ∏ k ∈ univ.erase i, orb (ix x_1 k) (x k)) * (sg i_1 * (f (ix i_1 i) (x i) * ∏ k ∈ univ.erase i, orb (ix i_1 k) (x k)))) -/ exact sum_congr rfl fun _ _=>sum_congr rfl fun _ _=>by ring
 --> s : Pm;  a : s ∈ Gr
 --> ⊢ ∑ i_1 ∈ Gr, sg s * sg i_1 * (M (ix s i) (ix i_1 i) * ∏ k ∈ univ.erase i, if s k = i_1 k then 1 else 0) = M (ix s i) (ix s i)
 rw [sum_eq_single_of_mem s a];/-> ⊢ sg s * sg s * (M (ix s i) (ix s i) * ∏ k ∈ univ.erase i, if s k = s k then 1 else 0) = M (ix s i) (ix s i) -/ simp [sg2]
 --> ⊢ ∀ b ∈ Gr, b ≠ s → sg s * sg b * (M (ix s i) (ix b i) * ∏ k ∈ univ.erase i, if s k = b k then 1 else 0) = 0
 intro t _ n
 --> t : Pm;  a✝ : t ∈ Gr;  n : t ≠ s
 --> ⊢ sg s * sg t * (M (ix s i) (ix t i) * ∏ k ∈ univ.erase i, if s k = t k then 1 else 0) = 0
 obtain ⟨k,u,v⟩:∃k,k≠i∧s k≠t k:=by
  by_contra! c;apply n;apply Equiv.ext;intro k
  --> c : ∀ (k : Fin 32), k ≠ i → s k = t k;  k : Fin 32  ⊢ t k = s k
  obtain ⟨l,e⟩:=s.surjective (t k);have:=t.injective.eq_iff (a:=l) (b:=k);have:=c l;have:=c k;/-> l : Fin 32;  e : s l = t k;  this✝¹ : t l = t k ↔ l = k;  this✝ : l ≠ i → s l = t l;  this : k ≠ i → s k = t k -/ grind
 rw [prod_eq_zero (i:=k) (by simp [u]) (if_neg v)];/-> ⊢ sg s * sg t * (M (ix s i) (ix t i) * 0) = 0 -/ simp
lemma S2 (i j):HI (fun x=>1/‖x i-x j‖*Ps x^2) (∑s∈Gr,J (s i) (s j)) := by
 by_cases n:i=j
 --> n : i = j
 · simp [n,J,HI]
 --> n : ¬i = j
 refine (HI.sum Gr fun s a=>HI.sum Gr fun t b=>(two (oD H a b) (Ne.symm n) (oE H (ix s i) (ix t i) (ix s j) (ix t j))).mul (sg s*sg t)).cg (fun x=>?_) (sum_congr rfl fun s a=>?_)
 --> x : Cf
 --> ⊢ ∑ i_1 ∈ Gr, ∑ i_2 ∈ Gr, sg i_1 * sg i_2 * (orb (ix i_1 i) (x i, x j).1 * orb (ix i_2 i) (x i, x j).1 * (orb (ix i_1 j) (x i, x j).2 * orb (ix i_2 j) (x i, x j).2 * (1 / ‖(x i, x j).2 - (x i, x j).1‖)) * ∏ k, if k = i ∨ k = j then 1 else orb (ix i_1 k) (x k) * orb (ix i_2 k) (x k)) = 1 / ‖x i - x j‖ * Ps x ^ 2
 · have e (f:Fin 32→ℝ):∏k,f k=f i*f j*∏k,if k=i∨k=j then 1 else f k:=by
    rw [←prod_mul_prod_compl {i,j} f,prod_pair n,prod_ite,prod_const_one,one_mul];congr 2;ext;/-> ⊢ a✝ ∈ {i, j}ᶜ ↔ a✝ ∈ {x | ¬(x = i ∨ x = j)} -/ simp
   rw [sq,Ps,sum_mul_sum];simp only [mul_sum];refine sum_congr rfl fun s _=>sum_congr rfl fun t _=>?_
   --> s : Pm;  x✝¹ : s ∈ Gr;  t : Pm;  x✝ : t ∈ Gr
   --> ⊢ sg s * sg t * (orb (ix s i) (x i) * orb (ix t i) (x i) * (orb (ix s j) (x j) * orb (ix t j) (x j) * (1 / ‖x j - x i‖)) * ∏ k, if k = i ∨ k = j then 1 else orb (ix s k) (x k) * orb (ix t k) (x k)) = 1 / ‖x i - x j‖ * ((sg s * ∏ k, orb (ix s k) (x k)) * (sg t * ∏ k, orb (ix t k) (x k)))
   conv_rhs=>rw [mul_mul_mul_comm,←prod_mul_distrib,e,norm_sub_rev]
   --> ⊢ … = 1 / ‖x j - x i‖ * (sg s * sg t * (orb (ix s i) (x i) * orb (ix t i) (x i) * (orb (ix s j) (x j) * orb (ix t j) (x j)) * ∏ k, if k = i ∨ k = j then 1 else orb (ix s k) (x k) * orb (ix t k) (x k)))
   ring
 --> s : Pm;  a : s ∈ Gr
 --> ⊢ ∑ i_1 ∈ Gr, sg s * sg i_1 * (W (ix s i) (ix i_1 i) (ix s j) (ix i_1 j) * ∏ k, if k = i ∨ k = j then 1 else if s k = i_1 k then 1 else 0) = J ↑(s i) ↑(s j)
 trans ∑t∈Gr,((if t=s then W (ix s i) (ix s i) (ix s j) (ix s j) else 0)-if t=s*Equiv.swap i j then W (ix s i) (ix s j) (ix s j) (ix s i) else 0)
 swap
 --> ⊢ ∑ t ∈ Gr, ((if t = s then W (ix s i) (ix s i) (ix s j) (ix s j) else 0) - if t = s * Equiv.swap i j then W (ix s i) (ix s j) (ix s j) (ix s i) else 0) = J ↑(s i) ↑(s j)
 · simp only [sum_sub_distrib,sum_ite_eq',a,gsw a,J,ix,mg.1 a,if_true]
 --> ⊢ … = ∑ t ∈ Gr, ((if t = s then W (ix s i) (ix s i) (ix s j) (ix s j) else 0) - if t = s * Equiv.swap i j then W (ix s i) (ix s j) (ix s j) (ix s i) else 0)
 refine sum_congr rfl fun t _=>?_
 --> t : Pm;  x✝ : t ∈ Gr
 --> ⊢ sg s * sg t * (W (ix s i) (ix t i) (ix s j) (ix t j) * ∏ k, if k = i ∨ k = j then 1 else if s k = t k then 1 else 0) = … - …
 by_cases u:t=s
 --> u : t = s
 · simp [u,sg2,n]
 --> u : ¬t = s
 by_cases v:t=s*Equiv.swap i j
 --> v : t = s * Equiv.swap i j
 · rw [if_neg u,if_pos v,prod_eq_one fun k _=>by rw [v,Equiv.Perm.mul_apply];/-> k : Fin 32;  x✝ : k ∈ univ  ⊢ (if k = i ∨ k = j then 1 else if s k = s ((Equiv.swap i j) k) then 1 else 0) = 1 -/ grind]
   --> ⊢ sg s * sg t * (W (ix s i) (ix t i) (ix s j) (ix t j) * 1) = 0 - W (ix s i) (ix s j) (ix s j) (ix s i)
   simp [v,sgs s n,sg2,ix]
 --> v : ¬t = s * Equiv.swap i j
 obtain ⟨k,p,q,r⟩:∃k,k≠i∧k≠j∧s k≠t k:=by
  by_contra! c
  --> c : ∀ (k : Fin 32), k ≠ i → k ≠ j → s k = t k  ⊢ False
  have z (k) (h:k=i∨k=j):t k=s i∨t k=s j:=by
   obtain ⟨l,e⟩:=s.surjective (t k);have:=t.injective.eq_iff (a:=l) (b:=k);have:=c l;/-> l : Fin 32;  e : s l = t k;  this✝ : t l = t k ↔ l = k;  this : l ≠ i → l ≠ j → s l = t l -/ grind
  have y:=z j (.inr rfl);have w:=t.injective.ne n
  --> y : t j = s i ∨ t j = s j;  w : t i ≠ t j
  rcases z i (.inl rfl) with e|e
  --> e : t i = s i
  · exact u (Equiv.ext fun k=>by have:=c k;/-> k : Fin 32;  this : k ≠ i → k ≠ j → s k = t k  ⊢ t k = s k -/ grind)
  --> e : t i = s j
  · exact v (Equiv.ext fun k=>by have:=c k;rw [Equiv.Perm.mul_apply];/-> k : Fin 32;  this : k ≠ i → k ≠ j → s k = t k  ⊢ t k = s ((Equiv.swap i j) k) -/ grind)
 rw [prod_eq_zero (mem_univ k) (by simp [p,q,r])];/-> ⊢ sg s * sg t * (… * 0) = … -/ simp [u,v]
lemma upper:∃g,Mol.IsState g∧Mol.energy g< -207.079 := by
 have N:HI (fun x=>Ps x^2) Gr.card:=by
  refine (S1 H (f:=orb) (biI (f:=bs) (w:=fun _=>1) (M:=SS) ?h) 0).cg (fun x=>by simp [Pe]) ?_
  --> ⊢ ∀ p < 91, ∀ q < 91, HI (fun x => bs p x * bs q x * 1) (SS p q) volume
  case h=>exact fun p i q j=>by simpa [(bp H i j).2] using (G1 (bp H i j).1 (cp p q)).mul (SS p q)
  --> ⊢ ∑ s ∈ Gr, bi SS (ix s 0) (ix s 0) = ↑(#Gr)
  have e (s):bi SS (ix s 0) (ix s 0)=1:=by
   rw [←(biI (f:=bs) (w:=fun _=>1) (M:=SS) (fun p i q j=>by simpa [(bp H i j).2] using (G1 (bp H i j).1 (cp p q)).mul (SS p q)) _ _).2]
   --> ⊢ ∫ (x : Space), (fun x => ((∑ p ∈ range 91, CO (ix s 0) p * bs p x) * ∑ p ∈ range 91, CO (ix s 0) p * bs p x) * 1) x = 1
   have l:ix s 0<16:=Nat.mod_lt _ (by simp)
   simpa [orb] using (oS H l l).2
  simp [e]
 have p:(0:ℝ)<Gr.card:=Nat.cast_pos.2 (card_pos.2 ⟨1,mg.2 (by simp)⟩)
 have V:=(((HI.sum univ fun i _=>HI.sum univ fun j _=>S2 H i j).mul (1/2)).sub (HI.sum (range 9) fun a _=>(HI.sum univ fun i _=>S1 H (oV H a) i).mul (Z a))).add (N.mul NR)
 --> V : HI (fun x => 1 / 2 * ∑ i, ∑ i_1, 1 / ‖x i - x i_1‖ * Ps x ^ 2 - ∑ i ∈ range 9, Z i * ∑ i_1, 1 / ‖x i_1 - RR i‖ * Pr orb i_1 x ^ 2 + NR * Ps x ^ 2) (1 / 2 * ∑ i, ∑ i_1, ∑ s ∈ Gr, J ↑(s i) ↑(s i_1) - ∑ i ∈ range 9, Z i * ∑ i_1, ∑ s ∈ Gr, bi (fun x1 x2 => VA x1 x2 i) (ix s i_1) (ix s i_1) + NR * ↑(#Gr)) volume
 refine cutoff Pp Pss N p (V.cg (fun x=>by simp only [pot,Pe,add_mul,sub_mul,mul_assoc,sum_mul]) rfl) (fun k i=>(S1 H (oT H k) i).cg (fun x=>by rw [Pd,one_mul]) rfl) ?_
 --> ⊢ (1 / 2 * ∑ k, ∑ i, ∑ s ∈ Gr, bi (fun x1 x2 => TK x1 x2 ↑k) (ix s i) (ix s i) + (1 / 2 * ∑ i, ∑ i_1, ∑ s ∈ Gr, J ↑(s i) ↑(s i_1) - ∑ i ∈ range 9, Z i * ∑ i_1, ∑ s ∈ Gr, bi (fun x1 x2 => VA x1 x2 i) (ix s i_1) (ix s i_1) + NR * ↑(#Gr))) / ↑(#Gr) < -207.079
 refine lt_of_eq_of_lt ?_ H.2.2.2.2.2.2.2.2.2.2.1
 --> ⊢ … = ∑ k ∈ range 3, ∑ p ∈ range 91, ∑ q ∈ range 91, DM p q * TK p q k - 2 * ∑ a ∈ range 9, Z a * ∑ p ∈ range 91, ∑ q ∈ range 91, DM p q * VA p q a + ∑ p ∈ range 91, (EP p p + 2 * ∑ u ∈ range p, EP p u) + NR
 rw [tri,Js,sum_range (n:=3)]
 --> ⊢ (… + (1 / 2 * (↑(#Gr) * (2 * ∑ p ∈ range 91, ∑ u ∈ range 91, EP p u)) - … + NR * ↑(#Gr))) / ↑(#Gr) = ∑ i, ∑ p ∈ range 91, ∑ q ∈ range 91, DM p q * TK p q ↑i - … + ∑ p ∈ range 91, ∑ u ∈ range 91, EP p u + NR
 simp only [trs,mul_left_comm (Z _),←mul_sum]
 --> ⊢ (1 / 2 * (↑(#Gr) * (2 * …)) + (1 / 2 * (↑(#Gr) * (2 * …)) - ↑(#Gr) * (2 * ∑ i ∈ range 9, Z i * ∑ p ∈ range 91, ∑ q ∈ range 91, DM p q * VA p q i) + NR * ↑(#Gr))) / ↑(#Gr) = ∑ i, ∑ p ∈ range 91, ∑ q ∈ range 91, DM p q * TK p q ↑i - 2 * ∑ a ∈ range 9, Z a * ∑ p ∈ range 91, ∑ q ∈ range 91, DM p q * VA p q a + ∑ p ∈ range 91, ∑ u ∈ range 91, EP p u + NR
 rw [div_eq_iff p.ne'];/-> ⊢ … + … = (… + NR) * ↑(#Gr) -/ ring
lemma pfm {a l r} (h:a<9) (p:0≤l) (k:l≤ r):0≤pf a r∧pf a r≤pf a l := by
 refine ⟨sum_nonneg fun j m=>?_,sum_le_sum fun j m=>?_⟩ <;> obtain ⟨b,c⟩:=H.2.2.2.2.1 a h j (mem_range.1 m)
 --> j : ℕ;  m : j ∈ range 20;  b : 0 ≤ bb j;  c : 0 ≤ cc a j  ⊢ 0 ≤ cc a j * rexp (-yy j r)
 · positivity
 --> j : ℕ;  m : j ∈ range 20;  b : 0 ≤ bb j;  c : 0 ≤ cc a j
 --> ⊢ cc a j * rexp (-yy j r) ≤ cc a j * rexp (-yy j l)
 · unfold yy;/-> ⊢ cc a j * rexp (-(bb j * r) ^ mm j) ≤ cc a j * rexp (-(bb j * l) ^ mm j) -/ gcongr
def ee (a:ℕ) (r:ℝ):=(pf a r-Z a-df a r r/2)/r+UU a r
lemma Um {a l r} (h:a<9) (p:0≤l) (k:l≤ r):0≤UU a r∧UU a r≤UU a l := by
 refine ⟨sum_nonneg fun j m=>?_,sum_le_sum fun j m=>?_⟩ <;> obtain ⟨b,c⟩:=H.2.2.2.1 a h j (mem_range.1 m)
 --> j : ℕ;  m : j ∈ range 6;  b : 0 < vv j;  c : 0 ≤ qq a j  ⊢ 0 ≤ qq a j * KB (s0 + vv j) (r ^ 2)
 · exact mul_nonneg c (KBp (add_pos H.2.2.1 b)).le
 --> j : ℕ;  m : j ∈ range 6;  b : 0 < vv j;  c : 0 ≤ qq a j
 --> ⊢ qq a j * KB (s0 + vv j) (r ^ 2) ≤ qq a j * KB (s0 + vv j) (l ^ 2)
 · exact mul_le_mul_of_nonneg_left (KBm (by gcongr)) c
lemma cell {a j r} (h:a<9) (n:j<8001) (p:0<r) (l:tt j≤ r) (u:j<8000→ r≤ tt (j+1)):el a j≤ee a r := by
 obtain ⟨t,z⟩:=H.2.2.2.2.2.2.1 a h j n
 --> t : 0 ≤ tt j;  z : 0 < tt j ∨ j < 8000 ∧ 0 ≤ nu a j
 have B (k m):=H.2.2.2.2.1 a h k (mem_range.1 m)
 --> B : ∀ k ∈ range 20, 0 ≤ bb k ∧ 0 ≤ cc a k
 have N:nu a j≤pf a r-Z a-df a r r/2:=by
  unfold nu;split_ifs with c
  --> c : j < 8000  ⊢ pf a (tt (j + 1)) - Z a - df a (tt j) (tt (j + 1)) / 2 ≤ pf a r - Z a - df a r r / 2
  · have u:=u c;have:=p.trans_le u
    --> u : r ≤ tt (j + 1);  this : 0 < tt (j + 1)
    have:df a r r≤df a (tt j) (tt (j+1)):=sum_le_sum fun k m=>by obtain ⟨_,_⟩:=B k m;unfold yy;/-> k : ℕ;  m : k ∈ range 20;  left✝ : 0 ≤ bb k;  right✝ : 0 ≤ cc a k  ⊢ cc a k * ↑(mm k) * ((bb k * r) ^ mm k * rexp (-(bb k * r) ^ mm k)) ≤ cc a k * ↑(mm k) * ((bb k * tt (j + 1)) ^ mm k * rexp (-(bb k * tt j) ^ mm k)) -/ gcongr
    linarith [(pfm H h p.le u).2]
  --> c : ¬j < 8000  ⊢ -Z a - (∑ k ∈ range 20, cc a k * ↑(mm k)) / 2 ≤ pf a r - Z a - df a r r / 2
  have:df a r r≤∑k∈range 20,cc a k*mm k:=sum_le_sum fun k m=>mul_le_of_le_one_right (by have:=(B k m).2;positivity) (by rw [exp_neg,mul_inv_le_iff₀ (exp_pos _)];/-> k : ℕ;  m : k ∈ range 20  ⊢ yy k r ≤ 1 * rexp (yy k r) -/ linarith [add_one_le_exp (yy k r)])
  linarith [(pfm H h t l).1]
 refine le_trans (b:=nu a j/r+UU a r) ?_ (by unfold ee;/-> ⊢ nu a j / r + UU a r ≤ (pf a r - Z a - df a r r / 2) / r + UU a r -/ gcongr)
 --> ⊢ el a j ≤ nu a j / r + UU a r
 have ng {v:ℝ} (h:v≤0) (t:0<tt j):v/tt j≤v/r:=by rw [div_le_div_iff₀ t p];/-> ⊢ v * r ≤ v * tt j -/ nlinarith
 unfold el;split_ifs with c d
 --> c : j < 8000;  d : 0 ≤ nu a j  ⊢ nu a j / tt (j + 1) + UU a (tt (j + 1)) ≤ nu a j / r + UU a r
 · exact add_le_add (div_le_div_of_nonneg_left d p (u c)) (Um H h p.le (u c)).2
 --> c : j < 8000;  d : ¬0 ≤ nu a j  ⊢ nu a j / tt j + UU a (tt (j + 1)) ≤ nu a j / r + UU a r
 · exact add_le_add (ng (by linarith) (z.resolve_right fun h=>d h.2)) (Um H h p.le (u c)).2
 --> c : ¬j < 8000  ⊢ min (nu a j) 0 / tt j ≤ nu a j / r + UU a r
 · exact le_add_of_le_of_nonneg ((ng (min_le_right _ _) (z.resolve_right fun h=>c h.1)).trans (by gcongr;exact min_le_left _ _)) (Um H h t l).1
omit H in
lemma findc {l h:ℕ} {r} (a:l≤h) (b:tt l≤ r):∃j,l≤j∧j≤h∧tt j≤ r∧(j<h→ r≤ tt (j+1)) :=
 ⟨Nat.findGreatest (tt ·≤ r) h,Nat.le_findGreatest a b,Nat.findGreatest_le _,Nat.findGreatest_spec (P:=(tt ·≤ r)) a b,fun k=>le_of_not_ge (Nat.findGreatest_is_greatest (P:=(tt ·≤ r)) (Nat.lt_succ_self _) k)⟩
lemma radial (r:ℕ→ℝ) (p:∀a,0<r a) (t:∀a b,DD a b≤ r a+r b∧r b≤ r a+DD a b):mu≤(∑a∈range 9,ee a (r a))-(∑a∈range 9,pf a (r a))^2/2 := by
 obtain ⟨a,h,m⟩:=exists_min_image (range 9) r (by simp)
 --> a : ℕ;  h : a ∈ range 9;  m : ∀ x' ∈ range 9, r a ≤ r x'
 rw [mem_range] at h
 --> h : a < 9
 have ⟨_,_,_,_,_,z,T,C,M,_⟩:=H
 --> left✝⁴ : ∀ p < 91, 0 < sw p;  left✝³ : ∀ a < 16, 0 < OV a a a ∧ 0 < OV 16 a a;  left✝² : 0 < s0
 --> left✝¹ : ∀ a < 9, ∀ k < 6, 0 < vv k ∧ 0 ≤ qq a k;  left✝ : ∀ a < 9, ∀ k < 20, 0 ≤ bb k ∧ 0 ≤ cc a k
 --> z : tt 0 ≤ 0;  T : ∀ a < 9, ∀ j < 8001, 0 ≤ tt j ∧ (0 < tt j ∨ j < 8000 ∧ 0 ≤ nu a j)
 --> C : ∀ a < 9, ∀ k < 8001, ∀ b < 9, lo a k b ≤ hi a k b ∧ hi a k b ≤ 8000 ∧ (lo a k b = k ∨ tt (lo a k b) ≤ if k < 8000 then DD a b - tt (k + 1) else 0) ∧ (hi a k b = 8000 ∨ k < 8000 ∧ tt (k + 1) + DD a b ≤ tt (hi a k b + 1)) ∧ ∀ j < hi a k b + 1 - lo a k b, MM a k b ≤ el b (lo a k b + j)
 --> M : ∀ a < 9, ∀ k < 8001, mu ≤ ∑ b ∈ range 9, MM a k b - (∑ b ∈ range 9, pf b (tt (lo a k b))) ^ 2 / 2
 --> right✝ : -474.809 ≤ 32 * mu - SELF / 2 - 16 * KB (s0 + s0) 0 + NR ∧ ∑ k ∈ range 3, ∑ p ∈ range 91, ∑ q ∈ range 91, DM p q * TK p q k - 2 * ∑ a ∈ range 9, Z a * ∑ p ∈ range 91, ∑ q ∈ range 91, DM p q * VA p q a + ∑ p ∈ range 91, (EP p p + 2 * ∑ u ∈ range p, EP p u) + NR < -207.079 ∧ True
 obtain ⟨k,-,n,l,u⟩:=findc (Nat.zero_le 8000) (z.trans (p a).le)
 --> k : ℕ;  n : k ≤ 8000;  l : tt k ≤ r a;  u : k < 8000 → r a ≤ tt (k + 1)
 have q (b) (i:b∈range 9):MM a k b≤ee b (r b)∧0≤pf b (r b)∧pf b (r b)≤pf b (tt (lo a k b)):=by
  have j:=mem_range.1 i
  --> j : b < 9
  obtain ⟨c,d,e,f,g⟩:=C a h k (by omega) b j
  --> c : lo a k b ≤ hi a k b;  d : hi a k b ≤ 8000
  --> e : lo a k b = k ∨ tt (lo a k b) ≤ if k < 8000 then DD a b - tt (k + 1) else 0
  --> f : hi a k b = 8000 ∨ k < 8000 ∧ tt (k + 1) + DD a b ≤ tt (hi a k b + 1)
  --> g : ∀ j < hi a k b + 1 - lo a k b, MM a k b ≤ el b (lo a k b + j)
  have L:tt (lo a k b)≤ r b:=by
   rcases e with e|e
   --> e : lo a k b = k
   · rw [e];/-> ⊢ tt k ≤ r b -/ exact l.trans (m b i)
   --> e : tt (lo a k b) ≤ if k < 8000 then DD a b - tt (k + 1) else 0
   split_ifs at e with y
   --> y : k < 8000;  e : tt (lo a k b) ≤ DD a b - tt (k + 1)
   · linarith [u y,(t a b).1]
   --> y : ¬k < 8000;  e : tt (lo a k b) ≤ 0
   · linarith [p b]
  refine ⟨?_,pfm H j (T a h _ (by omega)).1 L⟩
  --> ⊢ MM a k b ≤ ee b (r b)
  obtain ⟨v,v1,v2,v3,v4⟩:=findc c L
  --> v : ℕ;  v1 : lo a k b ≤ v;  v2 : v ≤ hi a k b;  v3 : tt v ≤ r b;  v4 : v < hi a k b → r b ≤ tt (v + 1)
  have g:=g (v-lo a k b) (by omega)
  --> g : MM a k b ≤ el b (lo a k b + (v - lo a k b))
  rw [Nat.add_sub_cancel' v1] at g
  --> g : MM a k b ≤ el b v
  refine g.trans (cell H j (by omega) (p b) v3 fun y=>?_)
  --> y : v < 8000  ⊢ r b ≤ tt (v + 1)
  rcases v2.lt_or_eq with w|rfl
  --> w : v < hi a k b
  · exact v4 w
  --> v1 : lo a k b ≤ hi a k b;  v2 : hi a k b ≤ hi a k b;  v3 : tt (hi a k b) ≤ r b
  --> v4 : hi a k b < hi a k b → r b ≤ tt (hi a k b + 1);  g : MM a k b ≤ el b (hi a k b)
  --> y : hi a k b < 8000  ⊢ r b ≤ tt (hi a k b + 1)
  have f:=f.resolve_left y.ne
  --> f : k < 8000 ∧ tt (k + 1) + DD a b ≤ tt (hi a k b + 1)
  linarith [u f.1,f.2,(t a b).2]
 have:=pow_le_pow_left₀ (sum_nonneg fun b i=>(q b i).2.1) (sum_le_sum fun b i=>(q b i).2.2) 2
 --> this : (∑ i ∈ range 9, pf i (r i)) ^ 2 ≤ (∑ i ∈ range 9, pf i (tt (lo a k i))) ^ 2
 linarith [M a h k (by omega),sum_le_sum fun b i=>(q b i).1]
lemma rep (x:Cf) (n:∀i j,i≠j→x i≠x j):(∑i,∑a∈range 9,UU a ‖x i-RR a‖)-SELF/2-16*KB (s0+s0) 0≤1/2*∑i,∑j,1/‖x i-x j‖ := by
 have s:=H.2.2.1
 --> s : 0 < s0
 have P:=PD (ι:=Fin 32⊕Fin 9×Fin 6) (Sum.elim (fun _=> -1) fun p=>qq p.1 p.2) (Sum.elim (fun _=>s0) fun p=>vv p.2) (Sum.elim x fun p=>RR p.1) (by rintro (i|p);/-> i : Fin 32  ⊢ 0 < Sum.elim (fun x => s0) (fun p => vv ↑p.2) (Sum.inl i) -/ exacts [s,(H.2.2.2.1 _ p.1.2 _ p.2.2).1])
 --> P : 0 ≤ ∑ i, ∑ j, Sum.elim (fun x => -1) (fun p => qq ↑p.1 ↑p.2) i * Sum.elim (fun x => -1) (fun p => qq ↑p.1 ↑p.2) j * KB (Sum.elim (fun x => s0) (fun p => vv ↑p.2) i + Sum.elim (fun x => s0) (fun p => vv ↑p.2) j) (‖Sum.elim x (fun p => RR ↑p.1) i - Sum.elim x (fun p => RR ↑p.1) j‖ ^ 2)
 simp only [Fintype.sum_sum_type,Sum.elim_inl,Sum.elim_inr,sum_add_distrib] at P
 --> P : 0 ≤ ∑ a₁, ∑ a₁_1, -1 * -1 * KB (s0 + s0) (‖x a₁ - x a₁_1‖ ^ 2) + ∑ a₂, ∑ a₁, qq ↑a₂.1 ↑a₂.2 * -1 * KB (vv ↑a₂.2 + s0) (‖RR ↑a₂.1 - x a₁‖ ^ 2) + (∑ a₁, ∑ a₂, -1 * qq ↑a₂.1 ↑a₂.2 * KB (s0 + vv ↑a₂.2) (‖x a₁ - RR ↑a₂.1‖ ^ 2) + ∑ a₂, ∑ a₂_1, qq ↑a₂.1 ↑a₂.2 * qq ↑a₂_1.1 ↑a₂_1.2 * KB (vv ↑a₂.2 + vv ↑a₂_1.2) (‖RR ↑a₂.1 - RR ↑a₂_1.1‖ ^ 2))
 rw [sum_comm (s:=(univ:Finset (Fin 9×Fin 6))) (t:=(univ:Finset (Fin 32)))] at P
 --> P : 0 ≤ … + ∑ y, ∑ x_1, qq ↑x_1.1 ↑x_1.2 * -1 * KB (vv ↑x_1.2 + s0) (‖RR ↑x_1.1 - x y‖ ^ 2) + …
 simp only [Fintype.sum_prod_type,add_comm (vv _) s0,norm_sub_rev (RR _) (x _),neg_mul,mul_neg,one_mul,mul_one,neg_neg,sum_neg_distrib] at P
 --> P : 0 ≤ ∑ x_1, ∑ x_2, KB (s0 + s0) (‖x x_1 - x x_2‖ ^ 2) + -∑ x_1, ∑ x_2, ∑ x_3, qq ↑x_2 ↑x_3 * KB (s0 + vv ↑x_3) (‖x x_1 - RR ↑x_2‖ ^ 2) + (-∑ x_1, ∑ x_2, ∑ x_3, qq ↑x_2 ↑x_3 * KB (s0 + vv ↑x_3) (‖x x_1 - RR ↑x_2‖ ^ 2) + ∑ x, ∑ x_1, ∑ x_2, ∑ x_3, qq ↑x ↑x_1 * qq ↑x_2 ↑x_3 * KB (vv ↑x_1 + vv ↑x_3) (‖RR ↑x - RR ↑x_2‖ ^ 2))
 have Q:∑i,∑j,KB (s0+s0) (‖x i-x j‖^2)≤∑i,∑j,(1/‖x i-x j‖+if i=j then KB (s0+s0) 0 else 0):=sum_le_sum fun i _=>sum_le_sum fun j _=>by
  --> i : Fin 32;  x✝¹ : i ∈ univ;  j : Fin 32;  x✝ : j ∈ univ
  --> ⊢ KB (s0 + s0) (‖x i - x j‖ ^ 2) ≤ 1 / ‖x i - x j‖ + if i = j then KB (s0 + s0) 0 else 0
  split_ifs with h
  --> h : i = j  ⊢ KB (s0 + s0) (‖x i - x j‖ ^ 2) ≤ 1 / ‖x i - x j‖ + KB (s0 + s0) 0
  · simp [h]
  --> h : ¬i = j  ⊢ KB (s0 + s0) (‖x i - x j‖ ^ 2) ≤ 1 / ‖x i - x j‖ + 0
  · simpa using KL (add_pos s s) (norm_sub_pos_iff.2 (n i j h))
 simp only [sum_add_distrib,sum_ite_eq,mem_univ,if_true,sum_const,card_fin,nsmul_eq_mul,Nat.cast_ofNat] at Q
 --> Q : ∑ i, ∑ j, KB (s0 + s0) (‖x i - x j‖ ^ 2) ≤ ∑ x_1, ∑ x_2, 1 / ‖x x_1 - x x_2‖ + 32 * KB (s0 + s0) 0
 simp only [UU,SELF,sum_range,D2e];/-> ⊢ ∑ x_1, ∑ i, ∑ i_1, qq ↑i ↑i_1 * KB (s0 + vv ↑i_1) (‖x x_1 - RR ↑i‖ ^ 2) - (∑ i, ∑ i_1, ∑ i_2, ∑ i_3, qq ↑i ↑i_1 * qq ↑i_2 ↑i_3 * KB (vv ↑i_1 + vv ↑i_3) (‖RR ↑i - RR ↑i_2‖ ^ 2)) / 2 - 16 * KB (s0 + s0) 0 ≤ 1 / 2 * ∑ i, ∑ j, 1 / ‖x i - x j‖ -/ linarith
end
def rh (e:ℝ) (a:ℕ) (x:Space):=√(‖x-RR a‖^2+e)
def FF (e:ℝ) (k:Fin 3) (x:Space):=∑a∈range 9,pf a (rh e a x)/rh e a x*(x k-RR a k)
def dF (e:ℝ) (k:Fin 3) (x:Space):=∑a∈range 9,(pf a (rh e a x)/rh e a x-(df a (rh e a x) (rh e a x)+pf a (rh e a x))/rh e a x^3*(x k-RR a k)^2)
lemma rhp {e} (h:0<e) (a x):0<rh e a x∧‖x-RR a‖≤ rh e a x∧rh e a x^2=‖x-RR a‖^2+e := ⟨sqrt_pos.2 (by positivity),le_sqrt_of_sq_le (by linarith),sq_sqrt (by positivity)⟩
lemma pfd (a) {r} (h:0<r):HasDerivAt (pf a) (-df a r r/r) r := by
 rw [df,←sum_neg_distrib,sum_div]
 --> ⊢ HasDerivAt (pf a) (∑ i ∈ range 20, -(cc a i * ↑(mm i) * (yy i r * rexp (-yy i r))) / r) r
 refine HasDerivAt.fun_sum fun k _=>((((hasDerivAt_id' r).const_mul (bb k)).fun_pow (mm k)).fun_neg.exp.const_mul (cc a k)).congr_deriv ?_
 --> k : ℕ;  x✝ : k ∈ range 20
 --> ⊢ cc a k * (rexp (-(bb k * r) ^ mm k) * -(↑(mm k) * (bb k * r) ^ (mm k - 1) * (bb k * 1))) = -(cc a k * ↑(mm k) * (yy k r * rexp (-yy k r))) / r
 unfold yy;cases mm k
 --> ⊢ cc a k * (rexp (-(bb k * r) ^ 0) * -(↑0 * (bb k * r) ^ (0 - 1) * (bb k * 1))) = -(cc a k * ↑0 * ((bb k * r) ^ 0 * rexp (-(bb k * r) ^ 0))) / r
 · simp
 --> ⊢ cc a k * (rexp (-(bb k * r) ^ (n✝ + 1)) * -(↑(n✝ + 1) * (bb k * r) ^ (n✝ + 1 - 1) * (bb k * 1))) = -(cc a k * ↑(n✝ + 1) * ((bb k * r) ^ (n✝ + 1) * rexp (-(bb k * r) ^ (n✝ + 1)))) / r
 · simp only [Nat.add_sub_cancel,pow_succ];/-> ⊢ cc a k * (rexp (-((bb k * r) ^ n✝ * (bb k * r))) * -(↑(n✝ + 1) * (bb k * r) ^ n✝ * (bb k * 1))) = -(cc a k * ↑(n✝ + 1) * ((bb k * r) ^ n✝ * (bb k * r) * rexp (-((bb k * r) ^ n✝ * (bb k * r))))) / r -/ field_simp
lemma FFd {e} (h:0<e) (k x):HasDerivAt (fun t:ℝ=>FF e k (x+t•ek k)) (dF e k x) 0 := by
 refine HasDerivAt.fun_sum fun a _=>?_
 --> a : ℕ;  x✝ : a ∈ range 9
 --> ⊢ HasDerivAt (fun t => pf a (rh e a (x + t • ek k)) / rh e a (x + t • ek k) * ((x + t • ek k).ofLp k - (RR a).ofLp k)) (pf a (rh e a x) / rh e a x - (df a (rh e a x) (rh e a x) + pf a (rh e a x)) / rh e a x ^ 3 * (x.ofLp k - (RR a).ofLp k) ^ 2) 0
 have p:=(rhp h a x).1;have q:=(rhp h a (x+(0:ℝ)•ek k)).1
 --> p : 0 < rh e a x;  q : 0 < rh e a (x + 0 • ek k)
 have d:HasDerivAt (fun t:ℝ=>rh e a (x+t•ek k)) (2*(x k-RR a k)/(2*rh e a x)) 0:=(((nsd x (RR a) k).add_const e).sqrt (by positivity)).congr_deriv (by simp [rh])
 have c:HasDerivAt (fun t:ℝ=>(x+t•ek k) k-RR a k) 1 0:=by simp;/-> ⊢ HasDerivAt (HAdd.hAdd (x.ofLp k)) 1 0 -/ exact (hasDerivAt_id' (0:ℝ)).const_add (x k)
 refine ((((pfd a q).comp 0 d).div d q.ne').mul c).congr_deriv ?_
 simp;field_simp;/-> ⊢ (x.ofLp k - (RR a).ofLp k) ^ 2 * (-df a (rh e a x) (rh e a x) - pf a (rh e a x)) + rh e a x ^ 2 * pf a (rh e a x) = rh e a x ^ 2 * pf a (rh e a x) - (x.ofLp k - (RR a).ofLp k) ^ 2 * … -/ ring
lemma FFb (H:Facts) {e} (h:0<e) (x):mu≤1/2*(∑k,(dF e k x-FF e k x^2))+(∑a∈range 9,UU a ‖x-RR a‖)-∑a∈range 9,Z a*(1/rh e a x) := by
 have P (a):=rhp h a x
 --> P : ∀ (a : ℕ), 0 < rh e a x ∧ ‖x - RR a‖ ≤ rh e a x ∧ rh e a x ^ 2 = ‖x - RR a‖ ^ 2 + e
 have A:=radial H (rh e · x) (fun a=>(P a).1) (fun a b=>by
  --> a b : ℕ  ⊢ DD a b ≤ rh e a x + rh e b x ∧ rh e b x ≤ rh e a x + DD a b
  obtain ⟨p,q,r⟩:=P a;obtain ⟨s,t,u⟩:=P b
  --> p : 0 < rh e a x;  q : ‖x - RR a‖ ≤ rh e a x;  r : rh e a x ^ 2 = ‖x - RR a‖ ^ 2 + e
  --> s : 0 < rh e b x;  t : ‖x - RR b‖ ≤ rh e b x;  u : rh e b x ^ 2 = ‖x - RR b‖ ^ 2 + e
  rw [DDe];have v:=norm_sub_le_norm_sub_add_norm_sub (RR a) x (RR b)
  --> v : ‖RR a - RR b‖ ≤ ‖RR a - x‖ + ‖x - RR b‖
  --> ⊢ ‖RR a - RR b‖ ≤ rh e a x + rh e b x ∧ rh e b x ≤ rh e a x + ‖RR a - RR b‖
  rw [norm_sub_rev _ x] at v
  --> v : ‖RR a - RR b‖ ≤ ‖x - RR a‖ + ‖x - RR b‖
  refine ⟨by linarith,le_of_sq_le_sq ?_ (by positivity)⟩
  --> ⊢ rh e b x ^ 2 ≤ (rh e a x + ‖RR a - RR b‖) ^ 2
  nlinarith [pow_le_pow_left₀ (norm_nonneg _) (norm_sub_le_norm_sub_add_norm_sub x (RR a) (RR b)) 2,norm_nonneg (RR a-RR b)])
 --> A : mu ≤ ∑ a ∈ range 9, ee a (rh e a x) - (∑ a ∈ range 9, pf a (rh e a x)) ^ 2 / 2
 have B:∑k,FF e k x^2≤(∑a∈range 9,pf a (rh e a x))^2:=by
  trans ‖∑a∈range 9,(pf a (rh e a x)/rh e a x)•(x-RR a)‖^2
  --> ⊢ ∑ k, FF e k x ^ 2 ≤ ‖∑ a ∈ range 9, (pf a (rh e a x) / rh e a x) • (x - RR a)‖ ^ 2
  · simp [EuclideanSpace.norm_sq_eq,FF]
  --> ⊢ ‖∑ a ∈ range 9, (pf a (rh e a x) / rh e a x) • (x - RR a)‖ ^ 2 ≤ (∑ a ∈ range 9, pf a (rh e a x)) ^ 2
  refine pow_le_pow_left₀ (norm_nonneg _) (norm_sum_le_of_le _ fun a i=>?_) 2
  --> a : ℕ;  i : a ∈ range 9  ⊢ ‖(pf a (rh e a x) / rh e a x) • (x - RR a)‖ ≤ pf a (rh e a x)
  obtain ⟨p,q,_⟩:=P a;have:=(pfm H (mem_range.1 i) p.le le_rfl).1
  --> p : 0 < rh e a x;  q : ‖x - RR a‖ ≤ rh e a x;  right✝ : rh e a x ^ 2 = ‖x - RR a‖ ^ 2 + e
  --> this : 0 ≤ pf a (rh e a x)
  rw [norm_smul,norm_of_nonneg (by positivity),div_mul_eq_mul_div,div_le_iff₀ p];/-> ⊢ pf a (rh e a x) * ‖x - RR a‖ ≤ pf a (rh e a x) * rh e a x -/ gcongr
 have C:∑a∈range 9,ee a (rh e a x)≤1/2*(∑k,dF e k x)+(∑a∈range 9,UU a ‖x-RR a‖)-∑a∈range 9,Z a*(1/rh e a x):=by
  unfold dF;rw [sum_comm,mul_sum,←sum_add_distrib,←sum_sub_distrib];refine sum_le_sum fun a i=>?_
  --> a : ℕ;  i : a ∈ range 9
  --> ⊢ ee a (rh e a x) ≤ 1 / 2 * ∑ x_1, (pf a (rh e a x) / rh e a x - (df a (rh e a x) (rh e a x) + pf a (rh e a x)) / rh e a x ^ 3 * (x.ofLp x_1 - (RR a).ofLp x_1) ^ 2) + UU a ‖x - RR a‖ - Z a * (1 / rh e a x)
  rw [mem_range] at i
  --> i : a < 9
  obtain ⟨p,q,-⟩:=P a
  --> p : 0 < rh e a x;  q : ‖x - RR a‖ ≤ rh e a x
  rw [sum_sub_distrib,←mul_sum,←ns,Fin.sum_univ_three,ee]
  --> ⊢ (pf a (rh e a x) - Z a - df a (rh e a x) (rh e a x) / 2) / rh e a x + UU a (rh e a x) ≤ 1 / 2 * (pf a (rh e a x) / rh e a x + pf a (rh e a x) / rh e a x + pf a (rh e a x) / rh e a x - … * ‖x - RR a‖ ^ 2) + UU a ‖x - RR a‖ - Z a * (1 / rh e a x)
  generalize rh e a x=r at p q ⊢
  --> r : ℝ;  p : 0 < r;  q : ‖x - RR a‖ ≤ r
  --> ⊢ (pf a r - Z a - df a r r / 2) / r + UU a r ≤ 1 / 2 * (pf a r / r + pf a r / r + pf a r / r - (df a r r + pf a r) / r ^ 3 * ‖x - RR a‖ ^ 2) + UU a ‖x - RR a‖ - Z a * (1 / r)
  have:=(pfm H i p.le le_rfl).1
  --> this : 0 ≤ pf a r
  have:0≤df a r r:=sum_nonneg fun k m=>by obtain ⟨_,_⟩:=H.2.2.2.2.1 a i k (mem_range.1 m);unfold yy;/-> k : ℕ;  m : k ∈ range 20;  left✝ : 0 ≤ bb k;  right✝ : 0 ≤ cc a k  ⊢ 0 ≤ cc a k * ↑(mm k) * ((bb k * r) ^ mm k * rexp (-(bb k * r) ^ mm k)) -/ positivity
  have w:(df a r r+pf a r)/r^3*‖x-RR a‖^2≤(df a r r+pf a r)/r:=le_trans (b:=(df a r r+pf a r)/r^3*r^2) (by gcongr) (le_of_eq (by field_simp))
  linear_combination (1/2)*w+(Um H i (norm_nonneg _) q).2
 rw [sum_sub_distrib];/-> ⊢ mu ≤ 1 / 2 * (∑ x_1, dF e x_1 x - ∑ x_1, FF e x_1 x ^ 2) + ∑ a ∈ range 9, UU a ‖x - RR a‖ - ∑ a ∈ range 9, Z a * (1 / rh e a x) -/ linarith
lemma ibp {f F:Cf→ℝ} (c:ContDiff ℝ (⊤:ℕ∞) f) (s:HasCompactSupport f) (d:ContDiff ℝ (⊤:ℕ∞) F) (v):HI (fun x=>F x*(2*f x*fderiv ℝ f x v)+fderiv ℝ F x v*f x^2) 0 := by
 have c2:=c.pow 2
 --> c2 : ContDiff ℝ ↑⊤ fun x => f x ^ 2
 have:=c.continuous;have:=d.continuous;have:=d.continuous_fderiv (by simp)
 --> this✝¹ : Continuous f;  this✝ : Continuous F;  this : Continuous (fderiv ℝ F)
 have a:Integrable fun x=>F x*fderiv ℝ (fun x=>f x^2) x v:=(d.continuous.mul ((c2.continuous_fderiv (by simp)).clm_apply continuous_const)).integrable_of_hasCompactSupport ((csq s).fderiv_apply ℝ v).mul_left
 have b:Integrable fun x=>fderiv ℝ F x v*f x^2:=Continuous.integrable_of_hasCompactSupport (by fun_prop) (csq s).mul_left
 refine (HI.add ⟨a,integral_mul_fderiv_eq_neg_fderiv_mul_of_integrable b a (Continuous.integrable_of_hasCompactSupport (by fun_prop) (csq s).mul_left) (fun x _=>d.differentiable (by simp) x) (fun x _=>c2.differentiable (by simp) x)⟩ ⟨b,rfl⟩).cg (fun x=>?_) (by simp)
 --> x : Cf  ⊢ F x * (fderiv ℝ (fun x => f x ^ 2) x) v + (fderiv ℝ F x) v * f x ^ 2 = …
 rw [(line c2 x v).unique ((line c x v).fun_pow 2)];/-> ⊢ F x * (↑2 * f (x + 0 • v) ^ (2 - 1) * (fderiv ℝ f x) v) + (fderiv ℝ F x) v * f x ^ 2 = … -/ simp
lemma coll:∀ᵐ x:Cf,∀i j,i≠j→x i≠x j := …  -- left out, as it's much like another proof
open Filter Topology in
lemma lower (H:Facts) {f} (S:Mol.IsState f): -474.809≤Mol.energy f := by
 obtain ⟨c,s,-,n⟩:=S
 --> c : ContDiff ℝ (↑⊤) f;  s : HasCompactSupport f;  n : ∫ (x : Fin 32 → Space), f x ^ 2 = 1
 have N:=HI.of n one_pos
 --> N : HI (fun x => f x ^ 2) 1 volume
 have c0:=c.continuous;have c1:=c.continuous_fderiv (by simp)
 --> c0 : Continuous f;  c1 : Continuous (fderiv ℝ f)
 have c2:=(c.pow 2).continuous
 --> c2 : Continuous fun x => f x ^ 2
 have E:HI (fun x=>kinetic Mol.mass f x+Mol.potential x*f x^2) (Mol.energy f):=by
  refine ⟨Integrable.add ?_ (potI c2 (csq s)),rfl⟩
  --> ⊢ Integrable (kinetic Mol.mass f) volume
  rw [funext (kin f)]
  --> ⊢ Integrable (fun x => 1 / 2 * ∑ k, ∑ i, (fderiv ℝ f x) (Pi.single i (ek k)) ^ 2) volume
  exact (integrable_finset_sum _ fun k _=>integrable_finset_sum _ fun i _=>Continuous.integrable_of_hasCompactSupport (by fun_prop) (csq (s.fderiv_apply ℝ _))).const_mul _
 have I (i a):Integrable fun x:Cf=>1/‖x i-RR a‖*f x^2:=loc (g:=fun x=>G 1 0 (x i)*∏k∈univ.erase i,G 1 0 (x k)) ((one (fun _=>G1 one_pos 0) i (GV one_pos 0 (RR a))).cg (fun x=>by ring) rfl).1 (by fun_prop) (fun x=>by unfold G gg;positivity) c2 (csq s)
 let D (e i a):=(∫x:Cf,1/rh e a (x i)*f x^2)-∫x:Cf,1/‖x i-RR a‖*f x^2
 have ev:∀ᶠ e:ℝ in 𝓝[>] 0,0<e:=self_mem_nhdsWithin
 have L (i a):Tendsto (D · i a) (𝓝[>] 0) (𝓝 0):=by
  have z:∀ᵐ x:Cf,0<‖x i-RR a‖:=(Measure.ae_eval_ne (fun _:Fin 32=>(volume:Measure Space)) i (RR a)).mono fun _=>norm_sub_pos_iff.2
  refine tendsto_sub_nhds_zero_iff.2 (tendsto_integral_filter_of_dominated_convergence _ (.of_forall fun e=>Measurable.aestronglyMeasurable (by unfold rh;fun_prop)) (ev.mono fun e h=>z.mono fun x p=>?_) (I i a) (z.mono fun x p=>?_))
  --> e : ℝ;  h : 0 < e;  x : Cf;  p : 0 < ‖x i - RR a‖
  --> ⊢ ‖1 / rh e a (x i) * f x ^ 2‖ ≤ 1 / ‖x i - RR a‖ * f x ^ 2
  · obtain ⟨_,_,_⟩:=rhp h a (x i);rw [norm_of_nonneg (by positivity)];/-> left✝¹ : 0 < rh e a (x i);  left✝ : ‖x i - RR a‖ ≤ rh e a (x i);  right✝ : rh e a (x i) ^ 2 = ‖x i - RR a‖ ^ 2 + e  ⊢ 1 / rh e a (x i) * f x ^ 2 ≤ 1 / ‖x i - RR a‖ * f x ^ 2 -/ gcongr
  --> x : Cf;  p : 0 < ‖x i - RR a‖
  --> ⊢ Tendsto (fun n => 1 / rh n a (x i) * f x ^ 2) (𝓝[>] 0) (𝓝 (1 / ‖x i - RR a‖ * f x ^ 2))
  · exact (tendsto_const_nhds.div ((Continuous.tendsto' (f:=(rh · a (x i))) (by unfold rh;fun_prop) 0 _ (by simp [rh])).mono_left nhdsWithin_le_nhds) p.ne').mul_const _
 have T:=(tendsto_finset_sum univ fun i _=>tendsto_finset_sum (range 9) fun a _=>(L i a).const_mul (Z a)).const_add (-474.809)
 --> T : Tendsto (fun x => -474.809 + ∑ c, ∑ c_1 ∈ range 9, Z c_1 * D x c c_1) (𝓝[>] 0) (𝓝 (-474.809 + ∑ c, ∑ c ∈ range 9, Z c * 0))
 simp only [mul_zero,sum_const_zero,add_zero] at T
 --> T : Tendsto (fun x => -474.809 + ∑ c, ∑ c_1 ∈ range 9, Z c_1 * D x c c_1) (𝓝[>] 0) (𝓝 (-474.809))
 refine le_of_tendsto T (ev.mono fun e h=>?_)
 --> e : ℝ;  h : 0 < e  ⊢ -474.809 + ∑ c, ∑ c_1 ∈ range 9, Z c_1 * D e c c_1 ≤ Mol.energy f
 have rs (a i):ContDiff ℝ (⊤:ℕ∞) fun x:Cf=>rh e a (x i):=ContDiff.sqrt (by simp only [ns];fun_prop) fun _=>by positivity
 have B (i k):HI (fun x:Cf=>FF e k (x i)*(2*f x*fderiv ℝ f x (Pi.single i (ek k)))+dF e k (x i)*f x^2) 0:=by
  have d:ContDiff ℝ (⊤:ℕ∞) fun x:Cf=>FF e k (x i):=ContDiff.sum fun a _=>.mul (.div (ContDiff.comp (g:=pf a) (by unfold pf yy;fun_prop) (rs a i)) (rs a i) fun x=>(rhp h a _).1.ne') (by fun_prop)
  refine (ibp c s d (Pi.single i (ek k))).cg (fun x=>?_) rfl
  --> x : Cf
  --> ⊢ … + (fderiv ℝ (fun x => FF e k (x i)) x) (Pi.single i (ek k)) * f x ^ 2 = FF e k (x i) * (2 * f x * (fderiv ℝ f x) (Pi.single i (ek k))) + dF e k (x i) * f x ^ 2
  rw [(line d x (Pi.single i (ek k))).unique (f₁':=dF e k (x i)) (by simpa using FFd h k (x i))]
 have C (i a):HI (fun x:Cf=>(1/rh e a (x i)-1/‖x i-RR a‖)*f x^2) (D e i a):=by
  simp only [sub_mul]
  --> ⊢ HI (fun x => 1 / rh e a (x i) * f x ^ 2 - 1 / ‖x i - RR a‖ * f x ^ 2) (D e i a) volume
  exact HI.sub ⟨((continuous_const.div (rs a i).continuous fun x=>(rhp h a _).1.ne').mul c2).integrable_of_hasCompactSupport (csq s).mul_left,rfl⟩ ⟨I i a,rfl⟩
 have Q:=((N.mul (-474.809)).add (HI.sum univ fun i _=>HI.sum (range 9) fun a _=>(C i a).mul (Z a))).add ((HI.sum univ fun i _=>HI.sum univ fun k _=>B i k).mul (-1/2))
 --> Q : HI (fun x => -474.809 * f x ^ 2 + ∑ i, ∑ i_1 ∈ range 9, Z i_1 * ((1 / rh e i_1 (x i) - 1 / ‖x i - RR i_1‖) * f x ^ 2) + -1 / 2 * ∑ i, ∑ i_1, (FF e i_1 (x i) * (2 * f x * (fderiv ℝ f x) (Pi.single i (ek i_1))) + dF e i_1 (x i) * f x ^ 2)) (-474.809 * 1 + ∑ i, ∑ i_1 ∈ range 9, Z i_1 * D e i i_1 + -1 / 2 * ∑ i, ∑ i, 0) volume
 refine le_trans (by rw [Q.2];simp) ((integral_mono_ae Q.1 E.1 (coll.mono fun x n=>?_)).trans E.2.le)
 --> x : Cf;  n : ∀ (i j : Fin 32), i ≠ j → x i ≠ x j
 --> ⊢ (fun x => -474.809 * f x ^ 2 + ∑ i, ∑ i_1 ∈ range 9, Z i_1 * ((1 / rh e i_1 (x i) - 1 / ‖x i - RR i_1‖) * f x ^ 2) + -1 / 2 * ∑ i, ∑ i_1, (FF e i_1 (x i) * (2 * f x * (fderiv ℝ f x) (Pi.single i (ek i_1))) + dF e i_1 (x i) * f x ^ 2)) x ≤ (fun x => kinetic Mol.mass f x + Mol.potential x * f x ^ 2) x
 have a:=sum_le_sum (s:=univ) fun i _=>FFb H h (x i)
 --> a : ∑ i, mu ≤ ∑ i, (1 / 2 * ∑ k, (dF e k (x i) - FF e k (x i) ^ 2) + ∑ a ∈ range 9, UU a ‖x i - RR a‖ - ∑ a ∈ range 9, Z a * (1 / rh e a (x i)))
 have b:∑i,∑k,(dF e k (x i)-FF e k (x i)^2)*f x^2≤∑i,∑k,(fderiv ℝ f x (Pi.single i (ek k))^2+(FF e k (x i)*(2*f x*fderiv ℝ f x (Pi.single i (ek k)))+dF e k (x i)*f x^2)):=sum_le_sum fun i _=>sum_le_sum fun k _=>by nlinarith only [sq_nonneg (fderiv ℝ f x (Pi.single i (ek k))+FF e k (x i)*f x)]
 have w:∑a∈range 9,Z a*∑i,1/‖x i-RR a‖=∑i,∑a∈range 9,Z a*(1/‖x i-RR a‖):=by simp only [mul_sum];/-> ⊢ ∑ x_1 ∈ range 9, ∑ i, Z x_1 * (1 / ‖x i - RR x_1‖) = ∑ i, ∑ a ∈ range 9, Z a * (1 / ‖x i - RR a‖) -/ exact sum_comm
 have q:=mul_le_mul_of_nonneg_right (add_le_add (add_le_add a (rep H x n)) H.2.2.2.2.2.2.2.2.2.1) (sq_nonneg (f x))
 --> q : (∑ i, mu + (∑ i, ∑ a ∈ range 9, UU a ‖x i - RR a‖ - SELF / 2 - 16 * KB (s0 + s0) 0) + -474.809) * f x ^ 2 ≤ (∑ i, (1 / 2 * ∑ k, (dF e k (x i) - FF e k (x i) ^ 2) + ∑ a ∈ range 9, UU a ‖x i - RR a‖ - ∑ a ∈ range 9, Z a * (1 / rh e a (x i))) + 1 / 2 * ∑ i, ∑ j, 1 / ‖x i - x j‖ + (32 * mu - SELF / 2 - 16 * KB (s0 + s0) 0 + NR)) * f x ^ 2
 beta_reduce
 --> ⊢ -474.809 * f x ^ 2 + ∑ i, ∑ i_1 ∈ range 9, Z i_1 * ((1 / rh e i_1 (x i) - 1 / ‖x i - RR i_1‖) * f x ^ 2) + -1 / 2 * ∑ i, ∑ i_1, (FF e i_1 (x i) * (2 * f x * (fderiv ℝ f x) (Pi.single i (ek i_1))) + dF e i_1 (x i) * f x ^ 2) ≤ kinetic Mol.mass f x + Mol.potential x * f x ^ 2
 rw [kin,pot,w,sum_comm (s:=(univ:Finset (Fin 3)))]
 --> ⊢ … ≤ 1 / 2 * ∑ y, ∑ x_1, (fderiv ℝ f x) (Pi.single y (ek x_1)) ^ 2 + (1 / 2 * ∑ i, ∑ j, 1 / ‖x i - x j‖ - ∑ i, ∑ a ∈ range 9, Z a * (1 / ‖x i - RR a‖) + NR) * f x ^ 2
 simp only [←mul_assoc (Z _),←sum_mul,mul_sub (Z _),sum_add_distrib,sum_sub_distrib,←mul_sum,sum_const,card_fin,nsmul_eq_mul,Nat.cast_ofNat] at q b ⊢
 --> q : (32 * mu + … + -474.809) * f x ^ 2 ≤ (1 / 2 * (∑ x_1, ∑ x_2, dF e x_2 (x x_1) - ∑ x_1, ∑ x_2, FF e x_2 (x x_1) ^ 2) + ∑ i, ∑ a ∈ range 9, UU a ‖x i - RR a‖ - ∑ x_1, ∑ a ∈ range 9, Z a * (1 / rh e a (x x_1)) + 1 / 2 * ∑ i, ∑ j, 1 / ‖x i - x j‖ + …) * f x ^ 2
 --> b : (∑ x_1, ∑ x_2, dF e x_2 (x x_1) - ∑ x_1, ∑ x_2, FF e x_2 (x x_1) ^ 2) * f x ^ 2 ≤ ∑ x_1, ∑ x_2, (fderiv ℝ f x) (Pi.single x_1 (ek x_2)) ^ 2 + (∑ x_1, ∑ x_2, FF e x_2 (x x_1) * (2 * f x * (fderiv ℝ f x) (Pi.single x_1 (ek x_2))) + (∑ i, ∑ i_1, dF e i_1 (x i)) * f x ^ 2)
 --> ⊢ -474.809 * f x ^ 2 + (∑ x_1, ∑ x_2 ∈ range 9, Z x_2 * (1 / rh e x_2 (x x_1)) - ∑ x_1, ∑ x_2 ∈ range 9, Z x_2 * (1 / ‖x x_1 - RR x_2‖)) * f x ^ 2 + -1 / 2 * (∑ x_1, ∑ x_2, FF e x_2 (x x_1) * (2 * f x * (fderiv ℝ f x) (Pi.single x_1 (ek x_2))) + (∑ i, ∑ i_1, dF e i_1 (x i)) * f x ^ 2) ≤ …
 linear_combination q+(1/2)*b
theorem main : Facts → Claim (-474.809) ∧ ¬Claim (-207.079) := by
 intro H
 --> H : Facts
 obtain ⟨g,s,u⟩:=upper H
 --> g : (Fin 32 → Space) → ℝ;  s : Mol.IsState g;  u : Mol.energy g < -207.079
 have l:∀e∈Mol.energy '' {f|Mol.IsState f}, -474.809≤e:=by rintro _ ⟨f,h,rfl⟩;/-> f : (Fin 32 → Space) → ℝ;  h : f ∈ {f | Mol.IsState f}  ⊢ -474.809 ≤ Mol.energy f -/ exact lower H h
 exact ⟨le_csInf ⟨_,g,s,rfl⟩ l,not_le.2 ((csInf_le ⟨_,l⟩ ⟨g,s,rfl⟩).trans_lt u)⟩
```
